# B₂H₆ with six protons moving: bounds proved in Lean

## Problem

I want rigorous lower and upper bounds on the lowest energy, in hartree, of the following system. Start from the cluster B₂H₆, and replace its hydrogen nuclei by six protons, treated quantum mechanically like the 16 electrons and free to go anywhere. The other nuclei stay fixed. The lowest energy is the infimum of the spectrum, whether or not the particles stay together. The Hamiltonian is the nonrelativistic Coulomb one for point charges, with no other interaction. Energies include the repulsion of the fixed nuclei. The Lean file below gives their positions in bohr, and the masses in electron masses. Any total spin is allowed: the file shares identical particles evenly among their spin projections, which loses no energy level.

## Result

The exact value is between -91.03 and -52.37416. The bounds differ by 42% of the size of the lower one.

## The claim in Lean 4

```lean
import Mathlib

open MeasureTheory

abbrev Space := EuclideanSpace ℝ (Fin 3)

/-- `N` quantum particles: their masses, their potential energy, and a condition on their wave function. -/
structure Particles (N : ℕ) where
  mass : Fin N → ℝ
  potential : (Fin N → Space) → ℝ
  Allowed : ((Fin N → Space) → ℝ) → Prop

def Particles.IsState {N : ℕ} (S : Particles N) (ψ : (Fin N → Space) → ℝ) : Prop :=
  ContDiff ℝ (⊤ : ℕ∞) ψ ∧ HasCompactSupport ψ ∧ S.Allowed ψ ∧ ∫ x, ψ x ^ 2 = 1

noncomputable def kinetic {N : ℕ} (mass : Fin N → ℝ) (ψ : (Fin N → Space) → ℝ)
    (x : Fin N → Space) : ℝ :=
  ∑ i, ∑ k, fderiv ℝ ψ x (Pi.single i (EuclideanSpace.single k 1)) ^ 2 / (2 * mass i)

noncomputable def Particles.energy {N : ℕ} (S : Particles N) (ψ : (Fin N → Space) → ℝ) : ℝ :=
  ∫ x, (kinetic S.mass ψ x + S.potential x * ψ x ^ 2)

noncomputable def Particles.groundEnergy {N : ℕ} (S : Particles N) : ℝ :=
  sInf (S.energy '' {ψ | S.IsState ψ})

/-- The Pauli principle for electrons, of which the first `up` have spin up and the rest spin down. -/
def Pauli {N : ℕ} (up : ℕ) (ψ : (Fin N → Space) → ℝ) : Prop :=
  ∀ i j : Fin N, i ≠ j → (i.val < up ↔ j.val < up) → ∀ x, ψ (x ∘ Equiv.swap i j) = -ψ x

/-- The Coulomb energy of electrons at `x`, among nuclei given as (charge, position). -/
noncomputable def coulomb {N : ℕ} (nuclei : List (ℝ × Space)) (x : Fin N → Space) : ℝ :=
  ∑ i, ((∑ j ∈ Finset.Iio i, 1 / ‖x i - x j‖) - (nuclei.map fun n => n.1 / ‖x i - n.2‖).sum)

/-- The Coulomb repulsion of the nuclei, with each pair counted once. -/
noncomputable def nuclearRepulsion : List (ℝ × Space) → ℝ
  | [] => 0
  | n :: rest => (rest.map fun m => n.1 * m.1 / ‖n.2 - m.2‖).sum + nuclearRepulsion rest

/-- `N` electrons, `up` of them with spin up, among fixed nuclei. -/
noncomputable def molecule (N up : ℕ) (nuclei : List (ℝ × Space)) : Particles N where
  mass _ := 1
  potential x := coulomb nuclei x + nuclearRepulsion nuclei
  Allowed := Pauli up

/-- The same particles, with a further condition on their wave function. -/
def Particles.restrict {N : ℕ} (S : Particles N) (P : ((Fin N → Space) → ℝ) → Prop) : Particles N :=
  { S with Allowed := fun ψ => S.Allowed ψ ∧ P ψ }

/-- The same particles, with `V` added to their potential energy. -/
def Particles.perturb {N : ℕ} (S : Particles N) (V : (Fin N → Space) → ℝ) : Particles N :=
  { S with potential := fun x => S.potential x + V x }

/-- The energy levels, by the min-max principle. They are counted from 0, with multiplicity. -/
noncomputable def Particles.level {N : ℕ} (S : Particles N) (k : ℕ) : ℝ :=
  sInf {E | ∃ ψ : Fin (k + 1) → (Fin N → Space) → ℝ, ∀ c : Fin (k + 1) → ℝ, ∑ a, c a ^ 2 = 1 →
    S.IsState (∑ a, c a • ψ a) ∧ S.energy (∑ a, c a • ψ a) ≤ E}

noncomputable def mean {N : ℕ} (f ψ : (Fin N → Space) → ℝ) : ℝ :=
  ∫ x, f x * ψ x ^ 2

/-- The value of `A` in the ground state, or its least value if there are several: the lower limit of
`A ψ` as the energy of `ψ` tends to the lowest. -/
noncomputable def Particles.groundValue {N : ℕ} (S : Particles N) (A : ((Fin N → Space) → ℝ) → ℝ) : ℝ :=
  sSup {a | ∃ ε > 0, ∀ ψ, S.IsState ψ → S.energy ψ ≤ S.groundEnergy + ε → a ≤ A ψ}

/-- Moving point charges, among any fixed nuclei. Particles with the same label are identical and have
the same spin projection. They are bosons if that label is in `bosons`, and otherwise fermions. -/
noncomputable def moving (N : ℕ) (mass charge : Fin N → ℝ) (label : Fin N → ℕ) (bosons : List ℕ)
    (fixed : List (ℝ × Space)) : Particles N where
  mass := mass
  potential x := (∑ i, ((∑ j ∈ Finset.Iio i, charge i * charge j / ‖x i - x j‖) +
    (fixed.map fun n => charge i * n.1 / ‖x i - n.2‖).sum)) + nuclearRepulsion fixed
  Allowed ψ := ∀ i j, i ≠ j → label i = label j →
    ∀ x, ψ (x ∘ Equiv.swap i j) = if label i ∈ bosons then ψ x else -ψ x

noncomputable def nuclei : List (ℝ × Space) :=
  [(5, !₂[0.004, 0, 2.831]), (5, !₂[-0.004, 0, -2.763])]

noncomputable def particles : Particles 22 :=
  moving 22
    (mass := ![1, 1, 1, 1, 1, 1, 1, 1, 1, 1, 1, 1, 1, 1, 1, 1, 1836.15267, 1836.15267, 1836.15267,
      1836.15267, 1836.15267, 1836.15267])
    (charge := ![-1, -1, -1, -1, -1, -1, -1, -1, -1, -1, -1, -1, -1, -1, -1, -1, 1, 1, 1, 1, 1, 1])
    (label := ![0, 0, 0, 0, 0, 0, 0, 0, 1, 1, 1, 1, 1, 1, 1, 1, 2, 2, 2, 3, 3, 3])
    (bosons := []) (fixed := nuclei)

noncomputable def quantity : ℝ :=
  particles.groundEnergy

def Claim (bound : ℝ) : Prop :=
  bound ≤ quantity
```

## Numerical facts

These assertions were checked in ball arithmetic. The proof assumes them, as the proposition `Facts` about exact real numbers, with their definitions in the namespace `Numerics`. A body of `...` stands for an array in the certificate.

```python
bits = 128
def tr1(i0: Nat) -> Nat: ...
def tr2(i0: Nat) -> Nat: ...
def nsh(i0: Nat) -> Nat: ...
def npr(i0: Nat) -> Nat: ...
def nba(i0: Nat) -> Nat: ...
def nro(i0: Nat) -> Nat: ...
def shc(i0: Nat, i1: Nat) -> Nat: ...
def ps(i0: Nat, i1: Nat) -> Nat: ...
def pd(i0: Nat, i1: Nat, i2: Nat) -> Nat: ...
def hx(i0: Nat, i1: Nat, i2: Nat, i3: Nat, i4: Nat) -> Nat: ...
def hn(i0: Nat, i1: Nat) -> Nat: ...
def njob() -> Nat: ...
def vj(i0: Nat) -> Nat: ...
def nnode() -> Nat: ...
def nty(i0: Nat) -> Nat: ...
def nch(i0: Nat, i1: Nat) -> Nat: ...
def ngrid(i0: Nat) -> Nat: ...
def sha(i0: Nat, i1: Nat) -> Real: ...
def shw(i0: Nat, i1: Nat) -> Real: ...
def Yd(i0: Nat, i1: Nat, i2: Nat) -> Real: ...
def Ph1(i0: Nat, i1: Nat, i2: Nat) -> Real: ...
def Ph2(i0: Nat, i1: Nat, i2: Nat) -> Real: ...
def Dd1(i0: Nat, i1: Nat, i2: Nat) -> Real: ...
def Dd2(i0: Nat, i1: Nat, i2: Nat) -> Real: ...
def vc(i0: Nat) -> Real: ...
def va(i0: Nat) -> Real: ...
def jx(i0: Nat) -> Real: ...
def jz(i0: Nat) -> Real: ...
def jS(i0: Nat) -> Real: ...
def jk(i0: Nat) -> Real: ...
def jb(i0: Nat) -> Real: ...
def jo(i0: Nat, i1: Nat) -> Real: ...
def jt(i0: Nat) -> Real: ...
def hw(i0: Nat, i1: Nat) -> Real: ...
def ha(i0: Nat, i1: Nat) -> Real: ...
def hc(i0: Nat, i1: Nat) -> Real: ...
def rc(i0: Nat) -> Real: ...
def ra(i0: Nat) -> Real: ...
def vx(i0: Nat) -> Real: ...
def vz(i0: Nat) -> Real: ...
def ln(i0: Nat, i1: Nat, i2: Nat) -> Real: ...
def lf(i0: Nat, i1: Nat) -> Real: ...
def grid(i0: Nat, i1: Nat) -> Real: ...
def Ff(i0: Nat, i1: Nat, i2: Nat) -> Real: ...
def af(i0: Nat) -> Real: ...
def cc(i0: Nat) -> Real: ...
def ep(i0: Nat) -> Real: ...
def uc(i0: Nat, i1: Nat) -> Real: ...
def ua(i0: Nat, i1: Nat) -> Real: ...
def ba(i0: Nat) -> Real: ...
def bc(i0: Nat, i1: Nat) -> Real: ...
def C0(i0: Nat, i1: Nat) -> Real: ...
def Es() -> Real: ...
def L1(i0: Nat, i1: Nat, i2: Nat, i3: Nat) -> Real: ...
def L2(i0: Nat, i1: Nat, i2: Nat) -> Real: ...

DD = sqrt(31.2929)
def tri(i: Nat) -> Nat:
    return i*(i+1)//2
def sy(i: Nat, j: Nat) -> Nat:
    return tri(i)+j if j <= i else tri(j)+i
def nn(p: Real) -> Real:
    t = pi/p
    return t*sqrt(t)
def ov(a: Real, b: Real, q: Real) -> Real:
    return nn(a+b)*exp(-(a*b/(a+b))*q)
def R0(j: Nat, y: Real, v: Real) -> Real:
    return 1 if j == 0 else y if j == 1 else y*R0(j-1,y,v)+real(j-1)*v*R0(j-2,y,v)
def R(i: Nat, j: Nat, x: Real, y: Real, u: Real, v: Real, h: Real) -> Real:
    return R0(j,y,v) if i == 0 else x*R(i-1,j,x,y,u,v,h)+(0 if i == 1 else real(i-1)*u*R(i-2,j,x,y,u,v,h))+(0 if j == 0 else real(j)*h*R(i-1,j-1,x,y,u,v,h))
def RR(i: Nat, j: Nat, P: Real, A: Real, B: Real, s: Real, t: Real, h: Real) -> Real:
    return R(i,j,P-A,P-B,h-s,h-t,h)
def hwt(g: Nat, t: Nat, a: Nat, b: Nat, c: Nat) -> Real:
    return hc(g,t)*(hw(g,t)*real(hn(g,t)-(a+b+c))/(nn(hw(g,t))*(factorial(a)*factorial(b)*factorial(c))*(1/(2*hw(g,t)))**(a+b+c)))
def cx(g: Nat, c: Nat) -> Real:
    return 0 if g < 2 else 0 if c < 2 else jx(g)
def cz(g: Nat, c: Nat) -> Real:
    return 0 if g < 2 else DD/2 if c == 0 else -(DD/2) if c == 1 else jz(g)
def ntm(g: Nat) -> Nat:
    return 11 if g == 0 else 10 if g == 1 else 30
def tix(g: Nat, t: Nat) -> Nat:
    return t+19 if g == 1 else t-1
def tc(g: Nat, t: Nat) -> Real:
    return 1 if t == ntm(g) else jb(g) if t == 0 else -(jo(g,tix(g,t)//20)*vc(tix(g,t)))
def ta(g: Nat, t: Nat) -> Real:
    return 0 if t == ntm(g) else 0 if t == 0 else va(tix(g,t))/jS(g)
def dg(K: Nat, i: Nat, e: Nat, d: Nat) -> Nat:
    return pd(K,i,d)+(2 if d == e else 0)
def wtf(g: Nat, j: Nat) -> Real:
    return sum((hwt(g,t,a,b,c) if hx(g,t,a,b,c) == j else 0) for t in range(7) for a in range(7) for b in range(7) for c in range(7)) if g < 2 else jo(g,j//18)
def wo(g: Nat, j: Nat) -> Real:
    return 1 if g < 2 and j < 9 else 0
def job(g: Nat) -> Nat:
    K = min(g,2)
    N = npr(K)
    nb = nba(K)
    r = nro(K)
    nt = ntm(g)
    nu = tri(nt+1)
    ns = tri(nsh(K))
    @table(nu)
    def Ta(u: Nat) -> Real:
        return ta(g,tr1(u))+ta(g,tr2(u))
    @table(nu)
    def Tx(u: Nat) -> Real:
        return ta(g,tr1(u))*cx(g,tix(g,tr1(u))//10)+ta(g,tr2(u))*cx(g,tix(g,tr2(u))//10)
    @table(nu)
    def Tz(u: Nat) -> Real:
        return ta(g,tr1(u))*cz(g,tix(g,tr1(u))//10)+ta(g,tr2(u))*cz(g,tix(g,tr2(u))//10)
    @table(nu)
    def Te(u: Nat) -> Real:
        return ta(g,tr1(u))*(cx(g,tix(g,tr1(u))//10)**2+cz(g,tix(g,tr1(u))//10)**2)+ta(g,tr2(u))*(cx(g,tix(g,tr2(u))//10)**2+cz(g,tix(g,tr2(u))//10)**2)
    @table(ns)
    def Pa(u: Nat) -> Real:
        return sha(K,tr1(u))+sha(K,tr2(u))
    @table(ns)
    def Px(u: Nat) -> Real:
        return sha(K,tr1(u))*cx(g,shc(K,tr1(u)))+sha(K,tr2(u))*cx(g,shc(K,tr2(u)))
    @table(ns)
    def Pz(u: Nat) -> Real:
        return sha(K,tr1(u))*cz(g,shc(K,tr1(u)))+sha(K,tr2(u))*cz(g,shc(K,tr2(u)))
    @table(ns)
    def Pe(u: Nat) -> Real:
        return sha(K,tr1(u))*(cx(g,shc(K,tr1(u)))**2+cz(g,shc(K,tr1(u)))**2)+sha(K,tr2(u))*(cx(g,shc(K,tr2(u)))**2+cz(g,shc(K,tr2(u)))**2)
    @table(nu)
    def Tw(u: Nat) -> Real:
        return pi*sqrt(pi)*((2*tc(g,tr1(u)) if tr2(u) < tr1(u) and tr1(u) < nt else tc(g,tr1(u)))*tc(g,tr2(u)))
    @table(ns,nu)
    def Ip(p: Nat, u: Nat) -> Real:
        return 1/(Pa(p)+Ta(u))
    def Ex(p: Nat, u: Nat) -> Real:
        x = Px(p)+Tx(u)
        z = Pz(p)+Tz(u)
        return (x*x+z*z)*Ip(p,u)-(Pe(p)+Te(u))
    @table(ns,nu)
    def Gt(p: Nat, u: Nat) -> Real:
        return Tw(u)*Ip(p,u)*sqrt(Ip(p,u))*exp(Ex(p,u)) if g < 2 or 465 <= u else 0
    def Gs(p: Nat, u: Nat) -> Real:
        return Gt(p,u) if g < 2 or 465 <= u else Tw(u)*Ip(p,u)*sqrt(Ip(p,u))*exp(Ex(p,u))
    def J(i: Nat, j: Nat, di: Nat, dj: Nat, lo: Nat, cnt: Nat) -> Real:
        p = sy(ps(K,i),ps(K,j))
        n0 = dg(K,i,di,0)
        n1 = dg(K,i,di,1)
        n2 = dg(K,i,di,2)
        m0 = dg(K,j,dj,0)
        m1 = dg(K,j,dj,1)
        m2 = dg(K,j,dj,2)
        Ax = cx(g,shc(K,ps(K,i)))
        Az = cz(g,shc(K,ps(K,i)))
        Bx = cx(g,shc(K,ps(K,j)))
        Bz = cz(g,shc(K,ps(K,j)))
        sA = 1/(2*shw(K,ps(K,i)))
        sB = 1/(2*shw(K,ps(K,j)))
        Zx = Ax if n0 == 1 else Bx
        Zz = Az if n2 == 1 else Bz
        return 0 if (n1+m1)%2 == 1 or (g < 2 and ((n0+m0)%2 == 1 or (n2+m2)%2 == 1)) else sum(Gs(p,lo+u) for u in range(cnt)) if n0+m0 == 0 and n1+m1 == 0 and n2+m2 == 0 else sum(Gs(p,lo+u)*(1 if n0+m0 == 0 else (Px(p)+Tx(lo+u))*Ip(p,lo+u)-Zx if n0+m0 == 1 else RR(n0,m0,(Px(p)+Tx(lo+u))*Ip(p,lo+u),Ax,Bx,sA,sB,Ip(p,lo+u)/2))*(1 if n1+m1 == 0 else RR(n1,m1,0,0,0,sA,sB,Ip(p,lo+u)/2))*(1 if n2+m2 == 0 else (Pz(p)+Tz(lo+u))*Ip(p,lo+u)-Zz if n2+m2 == 1 else RR(n2,m2,(Pz(p)+Tz(lo+u))*Ip(p,lo+u),Az,Bz,sA,sB,Ip(p,lo+u)/2)) for u in range(cnt))
    @table(nb)
    def kf(i: Nat) -> Real:
        return -(jk(g)/jS(g))*2*sha(K,ps(K,i))**2
    @table(N,N)
    def S0(i: Nat, j: Nat) -> Real:
        return J(i,j,3,3,tri(nt)+nt,1) if j <= i else 0
    @table(N,N)
    def S(i: Nat, j: Nat) -> Real:
        return S0(i,j) if j <= i else S0(j,i)
    @table(nb,N)
    def H0(i: Nat, j: Nat) -> Real:
        return kf(i)*sum(J(i,j,d,3,tri(nt)+nt,1) for d in range(3))+J(i,j,3,3,tri(nt),nt) if i <= j else 0
    @table(nb,N)
    def H(i: Nat, j: Nat) -> Real:
        return H0(i,j) if i <= j else H0(j,i)
    @table(0 if 2 <= g else nb,nb)
    def G0(i: Nat, j: Nat) -> Real:
        return kf(i)*kf(j)*sum(J(i,j,d,e,tri(nt)+nt,1) for d in range(3) for e in range(3))+kf(i)*sum(J(i,j,d,3,tri(nt),nt) for d in range(3))+kf(j)*sum(J(i,j,3,d,tri(nt),nt) for d in range(3))+J(i,j,3,3,0,tri(nt)) if j <= i else 0
    @table(0 if 2 <= g else nb,nb)
    def G(i: Nat, j: Nat) -> Real:
        return G0(i,j) if j <= i else G0(j,i)
    @table(r)
    def wt(j: Nat) -> Real:
        return wtf(g,j)
    @table(r,N)
    def Y(j: Nat, i: Nat) -> Real:
        return Yd(K,j,i)
    @table(r,nb)
    def Ph(a: Nat, i: Nat) -> Real:
        return Ph1(g,a,i) if g < 2 else Ph2(a,i,g)
    @table(r,r+r)
    def Dm(a: Nat, k: Nat) -> Real:
        return Dd1(g,a,k) if g < 2 else Dd2(a,k,g)
    @table(r,nb)
    def SY(j: Nat, i: Nat) -> Real:
        return sum((0 if Y(j,l) == 0 else Y(j,l)*S(i,l)) for l in range(N))
    @table(r,r)
    def sm(a: Nat, j: Nat) -> Real:
        return sum((0 if Ph(a,l) == 0 else Ph(a,l)*SY(j,l)) for l in range(nb))
    @table(r,nb)
    def PH(a: Nat, i: Nat) -> Real:
        return sum((0 if Ph(a,l) == 0 else Ph(a,l)*H(i,l)) for l in range(nb))
    @table(r,r)
    def M(a: Nat, b: Nat) -> Real:
        return sum((0 if Ph(a,l) == 0 else Ph(a,l)*PH(b,l)) for l in range(nb))+sum(wt(j)*(sm(a,j)*sm(b,j)) for j in range(r))
    @table(r,nb)
    def U(a: Nat, i: Nat) -> Real:
        return sum((0 if Dm(a,l) == 0 else Dm(a,l)*Ph(l,i)) for l in range(r))
    @table(r,r)
    def Cm(a: Nat, j: Nat) -> Real:
        return sum((0 if Dm(a,l) == 0 else Dm(a,l)*sm(l,j)) for l in range(r))*wt(j)+Dm(a,r+j)
    @table(r,N)
    def W(a: Nat, i: Nat) -> Real:
        return sum((0 if Cm(a,l) == 0 else Cm(a,l)*Y(l,i)) for l in range(r))
    @table(0 if 2 <= g else r,nb)
    def GU(a: Nat, i: Nat) -> Real:
        return sum((0 if U(a,l) == 0 else U(a,l)*G(i,l)) for l in range(nb))+sum((0 if W(a,l) == 0 else W(a,l)*H(i,l)) for l in range(N))
    @table(r,N)
    def GW(a: Nat, i: Nat) -> Real:
        return sum((0 if U(a,l) == 0 else U(a,l)*H(l,i)) for l in range(nb))+sum((0 if W(a,l) == 0 else W(a,l)*S(i,l)) for l in range(N))
    @table(0 if 2 <= g else r,r)
    def Gr(a: Nat, b: Nat) -> Real:
        return sum((0 if U(a,l) == 0 else U(a,l)*GU(b,l)) for l in range(nb))+sum((0 if W(a,l) == 0 else W(a,l)*GW(b,l)) for l in range(N))
    @table(r+r,r+r)
    def JD(k: Nat, l: Nat) -> Real:
        return ((1 if k < r else wo(g,k-r)-wt(k-r)) if k == l else 0)+sum((0 if Dm(a,k) == 0 else Dm(a,k)*Dm(a,l)) for a in range(r))
    def LL(k: Nat, l: Nat, a: Nat) -> Real:
        return (L1(g,k,l,a)+L1(g,k+3,l,a)) if g < 6 else L2(l,a,g) if k == 1 and l < 27 else 0
    @table(r,r)
    def EA(a: Nat, b: Nat) -> Real:
        return ((1 if a == b else 0)-M(a,b))-sum((0 if LL(0,l,a) == 0 else LL(0,l,a)*LL(0,l,b)) for l in range(r))
    @table(r+r,r+r)
    def EB(a: Nat, b: Nat) -> Real:
        return JD(a,b)-sum((0 if LL(1,l,a) == 0 else LL(1,l,a)*LL(1,l,b)) for l in range(r+r))
    @table(0 if 2 <= g else r,r)
    def EC(a: Nat, b: Nat) -> Real:
        return ((jt(g) if a == b else 0)-Gr(a,b))-sum((0 if LL(2,l,a) == 0 else LL(2,l,a)*LL(2,l,b)) for l in range(r))
    @table(0 if g < 2 else ns,465)
    def Gz(p: Nat, u: Nat) -> Real:
        x = Ex(p,u)
        return 0 if x < -120 else Tw(u)*Ip(p,u)*sqrt(Ip(p,u))*exp(x)
    def Jz(i: Nat, j: Nat, di: Nat, dj: Nat, lo: Nat, cnt: Nat) -> Real:
        p = sy(ps(K,i),ps(K,j))
        n0 = dg(K,i,di,0)
        n1 = dg(K,i,di,1)
        n2 = dg(K,i,di,2)
        m0 = dg(K,j,dj,0)
        m1 = dg(K,j,dj,1)
        m2 = dg(K,j,dj,2)
        Ax = cx(g,shc(K,ps(K,i)))
        Az = cz(g,shc(K,ps(K,i)))
        Bx = cx(g,shc(K,ps(K,j)))
        Bz = cz(g,shc(K,ps(K,j)))
        sA = 1/(2*shw(K,ps(K,i)))
        sB = 1/(2*shw(K,ps(K,j)))
        Zx = Ax if n0 == 1 else Bx
        Zz = Az if n2 == 1 else Bz
        return 0 if (n1+m1)%2 == 1 or (g < 2 and ((n0+m0)%2 == 1 or (n2+m2)%2 == 1)) else sum(Gz(p,lo+u) for u in range(cnt)) if n0+m0 == 0 and n1+m1 == 0 and n2+m2 == 0 else sum(0 if Gz(p,lo+u) == 0 else Gz(p,lo+u)*(1 if n0+m0 == 0 else (Px(p)+Tx(lo+u))*Ip(p,lo+u)-Zx if n0+m0 == 1 else RR(n0,m0,(Px(p)+Tx(lo+u))*Ip(p,lo+u),Ax,Bx,sA,sB,Ip(p,lo+u)/2))*(1 if n1+m1 == 0 else RR(n1,m1,0,0,0,sA,sB,Ip(p,lo+u)/2))*(1 if n2+m2 == 0 else (Pz(p)+Tz(lo+u))*Ip(p,lo+u)-Zz if n2+m2 == 1 else RR(n2,m2,(Pz(p)+Tz(lo+u))*Ip(p,lo+u),Az,Bz,sA,sB,Ip(p,lo+u)/2)) for u in range(cnt))
    @table(0 if g < 2 else nb,nb)
    def Gy(i: Nat, j: Nat) -> Real:
        return kf(i)*kf(j)*sum(J(i,j,d,e,tri(nt)+nt,1) for d in range(3) for e in range(3))+kf(i)*sum(J(i,j,d,3,tri(nt),nt) for d in range(3))+kf(j)*sum(J(i,j,3,d,tri(nt),nt) for d in range(3))+Jz(i,j,3,3,0,tri(nt)) if j <= i else 0
    def GV(a: Nat, i: Nat) -> Real:
        return sum((0 if U(a,l) == 0 else U(a,l)*(Gy(i,l) if l <= i else Gy(l,i))) for l in range(nb))+sum((0 if W(a,l) == 0 else W(a,l)*H(i,l)) for l in range(N))
    return 1 if all(sum(abs(EA(a,b))+abs(EA(b,a)) for b in range(r)) <= 4*EA(a,a) for a in range(r)) and all(sum(abs(EB(a,b))+abs(EB(b,a)) for b in range(r+r)) <= 4*EB(a,a) for a in range(r+r)) and (2 <= g or all(sum(abs(EC(a,b))+abs(EC(b,a)) for b in range(r)) <= 4*EC(a,a) for a in range(r))) and (g < 2 or (all(0 <= Ta(u) and abs(Tx(u)) <= 40*Ta(u) and abs(Tz(u)) <= 40*Ta(u) and abs(Tw(u)) <= 110000000000 for u in range(465)) and all(1 <= 10*Pa(sy(ps(K,i),ps(K,j))) and abs(Px(sy(ps(K,i),ps(K,j)))) <= 40*Pa(sy(ps(K,i),ps(K,j))) and abs(Pz(sy(ps(K,i),ps(K,j)))) <= 40*Pa(sy(ps(K,i),ps(K,j))) for i in range(nb) for j in range(nb)) and all(abs(cx(g,shc(K,ps(K,i)))) <= 40 and abs(cz(g,shc(K,ps(K,i)))) <= 40 and all(dg(K,i,3,d) <= 1 for d in range(3)) for i in range(nb)) and sum(sum((0 if U(a,l) == 0 else U(a,l)*GV(a,l)) for l in range(nb))+sum((0 if W(a,l) == 0 else W(a,l)*GW(a,l)) for l in range(N))+sum(abs(U(a,l)) for l in range(nb))**2/1000000000000/1000000000000 for a in range(r)) <= jt(g))) else 0
assert all(tr1(tri(i)+j) == i and tr2(tri(i)+j) == j for i in range(250) for j in range(i+1))
assert all(nba(K) <= npr(K) and all(ps(K,i) < 250 and 0 < sha(K,ps(K,i)) for i in range(npr(K))) and all(shw(K,ps(K,i)) == sha(K,ps(K,i)) for i in range(nba(K))) for K in range(3))
assert all(0 <= vc(i) and 0 < va(i) for i in range(29))
assert all(0 <= rc(i) and 0 < ra(i) for i in range(18))
def hp(g: Nat, t: Nat, a: Nat, b: Nat, c: Nat) -> Nat:
    return nba(g)+hx(g,t,a,b,c)-9
assert all(hx(g,t,a,b,c) < nro(g) and (hn(g,t) <= a+b+c or (hp(g,t,a,b,c) < npr(g) and sha(g,ps(g,hp(g,t,a,b,c))) == (hw(g,t)+ha(g,t))/2 and shw(g,ps(g,hp(g,t,a,b,c))) == hw(g,t) and pd(g,hp(g,t,a,b,c),0) == a and pd(g,hp(g,t,a,b,c),1) == b and pd(g,hp(g,t,a,b,c),2) == c and all(Yd(g,hx(g,t,a,b,c),i) == (1 if i == hp(g,t,a,b,c) else 0) for i in range(npr(g))))) for g in range(2) for t in range(7) for a in range(7) for b in range(7) for c in range(7))
assert all(hn(g,t) <= 7 and 0 < ha(g,t) and ha(g,t) <= hw(g,t) and 0 <= hc(g,t) for g in range(2) for t in range(7))
assert all(sum(hc(g,t) for t in range(7)) <= jk(g)/(33/32) and jS(g) == 33/32 and jo(g,g) == 1 and 0 < jt(g) and 9 <= nro(g) and 29 <= npr(g) and all(i < 29 or Yd(g,j,i) == 0 for j in range(9) for i in range(npr(g))) for g in range(2))
assert npr(2) == 87 and nro(2) == 27 and all(sha(2,ps(2,29*c+i)) == sha(c//2,ps(c//2,i)) and shw(2,ps(2,29*c+i)) == shw(c//2,ps(c//2,i)) and shc(2,ps(2,29*c+i)) == c and all(pd(2,29*c+i,d) == pd(c//2,i,d) for d in range(3)) and all(Yd(2,9*e+j,29*c+i) == (Yd(c//2,j,i) if c == e else 0) for e in range(3) for j in range(9)) for c in range(3) for i in range(29))
assert all(g < 2 or (0 < jS(g) and jS(g) <= 33/32 and 0 <= jo(g,0) and 0 <= jo(g,1) and 2*jo(g,0)*jk(0)+jo(g,1)*jk(1) <= jk(g)/jS(g)*(33/32) and 2*jo(g,0)*(jb(0)+jt(0))+jo(g,1)*(jb(1)+jt(1)) <= jb(g) and job(g) == 1) for g in range(njob()))
def VV(g: Nat, q: Real) -> Real:
    return sum(vc(20*g+i)*exp(-va(20*g+i)*q) for i in range(10-g))
def rho(q: Real) -> Real:
    return sum(rc(i)*exp(-ra(i)*q) for i in range(18))
def rho1(q: Real) -> Real:
    return sum(rc(i)*ra(i)*exp(-ra(i)*q) for i in range(18))
assert all(vc(10+i) == vc(i) and va(10+i) == va(i) for i in range(10))
assert 6 <= njob() and all(jS(2+2*i) == 1 and jS(3+2*i) == 1 and jo(2+2*i,0) == 1 and jo(2+2*i,1) == 0 and jo(3+2*i,0) == 0 and jo(3+2*i,1) == 1 for i in range(2))
assert jk(2)+jk(3) <= jk(6) and jb(2)+jb(3) <= jb(6) and 2*(jt(2)+jt(3))+Es() <= rho(ep(2))
assert 0 <= jk(6) and jk(6) <= 1 and jk(4) == jk(6) and jk(5) == jk(6) and jb(5) == jb(4) and jb(4)+0.0098+2*VV(0,22)+VV(1,1) <= jb(6) and 2*(jt(4)+jt(5))+Es() <= 0
def crs(a: Nat, b: Nat, z: Real) -> Real:
    return vx(a)*(vz(b)-z)-(vz(a)-z)*vx(b)
def mm3(a: Real, b: Real, c: Real) -> Real:
    return max(min(a,min(b,c)),min(-a,min(-b,-c)))
def mcr(a: Nat, b: Nat, c: Nat, d: Nat, z: Real) -> Real:
    return mm3(crs(a,b,z),(crs(a,c,z)+crs(d,b,z))/2,crs(d,c,z))
def mc(a: Nat, b: Nat, c: Nat, d: Nat) -> Real:
    return min(mcr(a,b,c,d,DD/2),mcr(a,b,c,d,-(DD/2)))
def len2(a: Nat, b: Nat) -> Real:
    return (vx(b)-vx(a))**2+(vz(b)-vz(a))**2
def st(a: Nat, b: Nat, c: Nat, d: Nat) -> Real:
    return (max(len2(a,b),len2(d,c))/mc(a,b,c,d))**2/3.999
def ed(a: Nat, b: Nat, x: Real, z: Real) -> Real:
    return (vz(a)-vz(b))*x+(vx(b)-vx(a))*z+(vx(a)*vz(b)-vz(a)*vx(b))
def tg(l: Real, q: Real) -> Real:
    return rho(l)-rho1(l)*(q-l)
def low(u: Real, w: Real, x: Real, z: Real) -> Real:
    return tg(u**2+(w-DD/2)**2,x**2+(z-DD/2)**2)+tg(u**2+(w+DD/2)**2,x**2+(z+DD/2)**2)
def vok(v: Nat, S: Real, u: Real, w: Real) -> Nat:
    return 1 if 2 <= vj(v) and vj(v) < njob() and jx(vj(v)) == abs(vx(v)) and jz(vj(v)) == abs(vz(v)) and jk(vj(v)) == jk(6) and jb(vj(v)) == jb(6) and jo(vj(v),0) == 1 and jo(vj(v),1) == 1 and S <= jS(vj(v)) and 2*jt(vj(v))+Es() <= low(u,w,vx(v),vz(v)) else 0
def qok(a: Nat, b: Nat, c: Nat, d: Nat, u: Real, w: Real) -> Nat:
    return 1 if 0 < mc(a,b,c,d) and 0 < mc(a,d,d,a) and 0 < mc(b,c,c,b) and 0 < ed(d,a,vx(b),vz(b)) and 0 < ed(d,a,vx(c),vz(c)) and 0 < ed(b,c,vx(a),vz(a)) and 0 < ed(b,c,vx(d),vz(d)) and vok(a,(1+st(a,b,c,d))*(1+st(a,d,d,a)),u,w) == 1 and vok(d,(1+st(a,b,c,d))*(1+st(a,d,d,a)),u,w) == 1 and vok(b,(1+st(a,b,c,d))*(1+st(b,c,c,b)),u,w) == 1 and vok(c,(1+st(a,b,c,d))*(1+st(b,c,c,b)),u,w) == 1 else 0
def fk(n: Nat, k: Nat, l: Nat, a: Real, b: Real, c: Real) -> Nat:
    return 1 if 0 < ln(n,k,0)*ln(n,l,1)-ln(n,k,1)*ln(n,l,0) and 0 <= a*ln(n,l,1)-b*ln(n,l,0) and 0 <= ln(n,k,0)*b-ln(n,k,1)*a and (a*ln(n,l,1)-b*ln(n,l,0))*ln(n,k,2)+(ln(n,k,0)*b-ln(n,k,1)*a)*ln(n,l,2) <= (ln(n,k,0)*ln(n,l,1)-ln(n,k,1)*ln(n,l,0))*c else 0
def imp(n: Nat, a: Real, b: Real, c: Real) -> Nat:
    return 1 if 0 < sum((1 if fk(n,k,(k+1)%10,a,b,c) == 1 else 0) for k in range(10)) else 0
def ime(n: Nat, a: Nat, b: Nat) -> Nat:
    return 1 if imp(n,vz(a)-vz(b),vx(b)-vx(a),vx(a)*vz(b)-vz(a)*vx(b)) == 1 else 0
def kid(n: Nat, m: Nat) -> Nat:
    return 1 if n < m and m < nnode() and all(k == 0 or imp(n,ln(m,k,0),ln(m,k,1),ln(m,k,2)) == 1 for k in range(10)) else 0
assert all((nty(n) == 0 and kid(n,nch(n,0)) == 1 and kid(n,nch(n,1)) == 1 and all(ln(nch(n,1),0,d) == -ln(nch(n,0),0,d) for d in range(3))) or (nty(n) == 1 and qok(nch(n,0),nch(n,1),nch(n,2),nch(n,3),lf(n,0),lf(n,1)) == 1 and ime(n,nch(n,0),nch(n,1)) == 1 and ime(n,nch(n,1),nch(n,2)) == 1 and ime(n,nch(n,2),nch(n,3)) == 1 and ime(n,nch(n,3),nch(n,0)) == 1) or (nty(n) == 2 and lf(n,0)**2+lf(n,1)**2 <= 1 and imp(n,lf(n,0),lf(n,1),-20) == 1) or (imp(n,-1,0,lf(n,0)) == 1 and imp(n,0,1,-lf(n,1)) == 1 and imp(n,0,-1,lf(n,2)) == 1 and lf(n,0)**2+(lf(n,1)-DD/2)**2 <= ep(2) and lf(n,0)**2+(lf(n,2)-DD/2)**2 <= ep(2)) for n in range(nnode()))
assert 0 < nnode() and all(0 <= ln(0,k,2) and 0 <= 30*ln(0,k,0)+ln(0,k,2) and 0 <= 30*ln(0,k,1)+ln(0,k,2) for k in range(10))
def Ga(m: Nat, c: Real, a: Real, l: Real, u: Real) -> Real:
    return min(c*exp(-a*u),c*(exp(-a*l)+(-a*exp(-a*l))*(u-l))) if m == 0 else min(c*exp(-a*l),0) if m == 1 else min(c*exp(-a*l),c)
def Co(m: Nat, c: Real, e: Real, l: Real, u: Real) -> Real:
    return min(c*(1/sqrt(u)),c*(1/sqrt(l)+(-1/(2*sqrt(l)**3))*(u-l)))+min(e*(1/u),e*(1/l+(-1/l**2)*(u-l))) if m == 0 else min(c*(1/sqrt(l)),0) if m == 1 else c/sqrt(l)+e/l
@table(3,3,16,16)
def Kc(s: Nat, t: Nat, i: Nat, j: Nat) -> Real:
    return sum(Ff(s,i,k)*Ff(t,j,k) for k in range(48))*nn(af(i)+af(j))
@table(16,16)
def Ka(i: Nat, j: Nat) -> Real:
    return af(i)*af(j)/(af(i)+af(j))
def KK(s: Nat, t: Nat, q: Real) -> Real:
    return sum(Kc(s,t,i,j)*exp(-Ka(i,j)*q) for i in range(16) for j in range(16))
def Km(s: Nat, t: Nat, m: Nat, l: Real, u: Real) -> Real:
    return sum(Ga(m,-Kc(s,t,i,j),Ka(i,j),l,u) for i in range(16) for j in range(16))
def Vm(g: Nat, c: Real, m: Nat, l: Real, u: Real) -> Real:
    return sum(Ga(m,c*vc(20*g+i),va(20*g+i),l,u) for i in range(10-g))
def hq(g: Nat, t: Nat) -> Real:
    return (hw(g,t)**2-ha(g,t)**2)*25/ha(g,t)
def Om(g: Nat, m: Nat, l: Real, u: Real) -> Real:
    return jb(g)+sum(Ga(m,-vc(20*g+i),va(20*g+i)/(33/32),l,u) for i in range(10-g))+sum(Ga(m,hc(g,t)*(hw(g,t)*(real(hn(g,t))+3/2)-3/2*ha(g,t)+hq(g,t)),ha(g,t),l,u)+Ga(m,-(hc(g,t)*hq(g,t)),49/50*ha(g,t),l,u) for t in range(7))
def Um(k: Nat, m: Nat, l: Real, u: Real) -> Real:
    return sum(Ga(m,uc(k,i),ua(k,i),l,u) for i in range(30))
def PF(p: Nat, m: Nat, l: Real, u: Real) -> Real:
    return Om(0,m,l,u) if p == 0 else Om(1,m,l,u) if p == 1 else Co(m,1,0,l,u)+Km(0,0,m,l,u)+(-cc(0)) if p == 2 else Co(m,1,0,l,u)+Km(1,1,m,l,u)+(-cc(1)) if p == 3 else Co(m,-1,ep(0),l,u)+Km(1,0,m,l,u)+(-cc(2))+Vm(1,1/6,m,l,u) if p == 4 else Co(m,-5,ep(1),l,u)+Km(2,0,m,l,u)+(-cc(3))+Vm(0,1,m,l,u) if p == 5 else Co(m,5,0,l,u)+Km(2,1,m,l,u)+(-cc(4))+sum(Ga(m,(-1/6)*rc(i),ra(i),l,u) for i in range(18)) if p == 6 else Co(m,-1,0.00000001,l,u)+Um(0,m,l,u)+uc(0,30) if p == 7 else Co(m,1,0,l,u)+Um(1,m,l,u)+uc(1,30)
assert all(grid(p,0) == (1/2**40)**2 and 0 <= PF(p,2,grid(p,0),grid(p,0)) and 0 < grid(p,ngrid(p)) and 0 <= PF(p,1,grid(p,ngrid(p)),grid(p,ngrid(p))) and all(0 < grid(p,i) and 0 <= PF(p,0,grid(p,i),grid(p,i)) and 0 <= PF(p,0,grid(p,i),grid(p,i+1)) for i in range(ngrid(p))) for p in range(9))
assert all(0 < af(i) for i in range(16)) and all(0 <= ua(k,i) for k in range(2) for i in range(31)) and ua(0,30) == 0 and ua(1,30) == 0 and 0.000000001 <= ep(0) and 0.000000001 <= ep(1)
def CC() -> Real:
    return 120*cc(0)+15*cc(1)+96*cc(2)+32*cc(3)+12*cc(4)-8*KK(0,0,0)-3*KK(1,1,0)-KK(2,2,0)-KK(2,2,DD**2)+25/DD
assert jk(6)+8*(6*ep(0)+2*ep(1)) <= 1 and -91.03 <= show(CC()+Es()-16*jb(6))
def lab(a: Nat) -> Nat:
    return 0 if a < 8 else 1 if a < 16 else 2 if a < 19 else 3
def bd(i: Nat, j: Nat) -> Real:
    return sum((bc(i,d)-bc(j,d))**2 for d in range(3))
@table(60,60)
def So(i: Nat, j: Nat) -> Real:
    return ov(ba(i),ba(j),bd(i,j))
@table(60,60)
def To(i: Nat, j: Nat) -> Real:
    return So(i,j)*(ba(i)*ba(j)/(ba(i)+ba(j)))*(6-4*(ba(i)*ba(j)/(ba(i)+ba(j)))*bd(i,j))
@table(23,22,60)
def GS(n: Nat, a: Nat, m: Nat) -> Real:
    return C0(a,m) if n == 0 else GS(n-1,a,m)-(sum(GS(n-1,a,i)*GS(n-1,n-1,j)*So(i,j) for i in range(60) for j in range(60))/sum(GS(n-1,n-1,i)*GS(n-1,n-1,j)*So(i,j) for i in range(60) for j in range(60)) if n-1 < a and lab(a) == lab(n-1) else 0)*GS(n-1,n-1,m)
@table(23,22)
def Nr(n: Nat, a: Nat) -> Real:
    return sum(GS(n,a,i)*GS(n,a,j)*So(i,j) for i in range(60) for j in range(60))
@table(22,60)
def Cf(a: Nat, m: Nat) -> Real:
    return GS(22,a,m)/sqrt(Nr(22,a))
@table(60,60)
def pk(i: Nat, j: Nat) -> Real:
    return exp(-(ba(i)*ba(j)/(ba(i)+ba(j)))*bd(i,j))
@table(60,60,3)
def pp(i: Nat, j: Nat, d: Nat) -> Real:
    return (ba(i)*bc(i,d)+ba(j)*bc(j,d))/(ba(i)+ba(j))
@table(2,60,60,31)
def pw(k: Nat, i: Nat, j: Nat, t: Nat) -> Real:
    return uc(k,t)*pk(i,j)*nn(ba(i)+ba(j)+ua(k,t))
@table(2,60,60,31)
def pe(k: Nat, i: Nat, j: Nat, t: Nat) -> Real:
    return (ba(i)+ba(j))*ua(k,t)/(ba(i)+ba(j)+ua(k,t))
def er0(k: Nat, l: Nat, m: Nat, p: Real, q: Real) -> Real:
    return sum(pw(k,l,m,t)*ov(p,pe(k,l,m,t),q) for t in range(31))
def er(k: Nat, i: Nat, j: Nat, l: Nat, m: Nat) -> Real:
    return pk(i,j)*er0(k,l,m,ba(i)+ba(j),sum((pp(i,j,d)-pp(l,m,d))**2 for d in range(3)))
@table(1830,1830)
def ET(p: Nat, q: Nat) -> Real:
    return er(0,tr1(p),tr2(p),tr1(q),tr2(q))
@table(22,60,60,60)
def X1(a: Nat, j: Nat, l: Nat, m: Nat) -> Real:
    return sum((0 if Cf(a,i) == 0 else Cf(a,i)*ET(sy(i,j),sy(l,m))) for i in range(60))
def X2(a: Nat, b: Nat, l: Nat, m: Nat) -> Real:
    return sum((0 if Cf(b,j) == 0 else Cf(b,j)*X1(a,j,l,m)) for j in range(60))
def W0(a: Nat, b: Nat, c: Nat, d: Nat) -> Real:
    return sum((0 if Cf(c,l) == 0 else Cf(c,l)*sum((0 if Cf(d,m) == 0 else Cf(d,m)*X2(a,b,l,m)) for m in range(60))) for l in range(60))
def W1(a: Nat, b: Nat, c: Nat, d: Nat) -> Real:
    return sum((0 if Cf(c,l) == 0 else Cf(c,l)*sum((0 if Cf(d,m) == 0 else Cf(d,m)*sum((0 if Cf(b,j) == 0 else Cf(b,j)*sum((0 if Cf(a,i) == 0 else Cf(a,i)*er(1,i,j,l,m)) for i in range(60))) for j in range(60))) for m in range(60))) for l in range(60))
def Vn(k: Nat, a: Nat, x: Real, z: Real) -> Real:
    return sum(Cf(a,i)*Cf(a,j)*sum(pw(k,i,j,t)*exp(-pe(k,i,j,t)*((x-pp(i,j,0))**2+pp(i,j,1)**2+(z-pp(i,j,2))**2)) for t in range(31)) for i in range(60) for j in range(60))
def kco(a: Nat) -> Real:
    return (1/2 if a < 16 else 1/(2*1836.15267))+0.00000128
def kn(a: Nat) -> Nat:
    return 1 if a < 16 else 0
def E1(a: Nat) -> Real:
    return kco(a)*sum(Cf(a,i)*Cf(a,j)*To(i,j) for i in range(60) for j in range(60))+5*(Vn(kn(a),a,0.004,2.831)+Vn(kn(a),a,-0.004,-2.763))
def E2(a: Nat, b: Nat) -> Real:
    return 0 if a == b else (W0(a,a,b,b) if kn(a) == kn(b) else W1(a,a,b,b))-(W0(a,b,b,a) if lab(a) == lab(b) else 0)
assert all(0 < ba(i) for i in range(60)) and all(0 < Nr(a,a) and 0 < Nr(22,a) for a in range(22)) and show(sum(E1(a) for a in range(22))+sum(E2(a,b) for a in range(22) for b in range(22))/2+25/DD) < -52.37416
assert job(0) == 1 and job(1) == 1
```

## Proof

Comments that start with `-->` or `/->` are Lean's own output: what is new in the first goal and its hypotheses before the next tactic, apart from very long entries. In them, … is a subterm that hasn't changed since that goal or hypothesis was last shown.

```lean
-- Left out here: 20 repetitive declarations (HF, fTri, fBas, …, fUp).
namespace Z
lemma fJ [h:HF] :   (((Numerics.«job» (0 : ℕ)) = (1 : ℕ)) ∧ ((Numerics.«job» (1 : ℕ)) = (1 : ℕ))) := h.h.2.2.2.2.2.2.2.2.2.2.2.2.2.2.2.2.2.2.2.1
end Z

noncomputable section
namespace Z
open MeasureTheory Real Finset Numerics
set_option maxHeartbeats 1000000
abbrev SS := SchwartzMap Space ℝ
notation "TG" => Function.HasTemperateGrowth
section
variable {E:Type} [NormedAddCommGroup E] [InnerProductSpace ℝ E]
lemma gex {a:ℝ} (ha:0<a) : ∃f:SchwartzMap E ℝ, ∀x,f x=exp (-a*‖x‖^2) := …  -- left out, as it's proved elsewhere
lemma gex' {a:ℝ} (ha:0<a) (c:E) {u:E→ℝ} (hu:TG u) : ∃f:SchwartzMap E ℝ, ⇑f=fun x=>u x*exp (-a*‖x-c‖^2) := by
  obtain ⟨f,h⟩:=gex (E:=E) ha
  --> f : SchwartzMap E ℝ;  h : ∀ (x : E), f x = rexp (-a * ‖x‖ ^ 2)
  exact ⟨SchwartzMap.smulLeftCLM ℝ u (f.compSubConstCLM ℝ c),by ext x;/-> x : E  ⊢ ((SchwartzMap.smulLeftCLM ℝ u) ((SchwartzMap.compSubConstCLM ℝ c) f)) x = u x * rexp (-a * ‖x - c‖ ^ 2) -/ simp [hu,h]⟩
lemma gtg {a:ℝ} (ha:0≤a) (c:E) : TG fun x=>exp (-a*‖x-c‖^2) := by
  rcases ha.eq_or_lt with rfl|ha
  --> ha : 0 ≤ 0  ⊢ TG fun x => rexp (-0 * ‖x - c‖ ^ 2)
  · simp
  --> ha : 0 < a
  obtain ⟨f,h⟩:=gex' ha c (.const 1)
  --> f : SchwartzMap E ℝ;  h : ⇑f = fun x => 1 * rexp (-a * ‖x - c‖ ^ 2)
  simpa [h] using f.hasTemperateGrowth
end
lemma R0z (y v) : R0 0 y v=1 := by rw [R0];simp
lemma R0s (n y v) : R0 (n+1) y v=y*R0 n y v+n*v*R0 (n-1) y v := by
  rw [R0];cases n <;> simp [R0z]
lemma Rz (j x y u v h) : R 0 j x y u v h=R0 j y v := by rw [R];/-> ⊢ (if 0 = 0 then R0 j y v else (x * R (0 - 1) j x y u v h + if 0 = 1 then 0 else ↑(0 - 1) * u * R (0 - 2) j x y u v h) + if j = 0 then 0 else ↑j * h * R (0 - 1) (j - 1) x y u v h) = R0 j y v -/ simp
lemma Rs (i j x y u v h) : R (i+1) j x y u v h=x*R i j x y u v h+i*u*R (i-1) j x y u v h+j*h*R i (j-1) x y u v h := by
  rw [R];/-> ⊢ (if i + 1 = 0 then R0 j y v else (x * R (i + 1 - 1) j x y u v h + if i + 1 = 1 then 0 else ↑(i + 1 - 1) * u * R (i + 1 - 2) j x y u v h) + if j = 0 then 0 else ↑j * h * R (i + 1 - 1) (j - 1) x y u v h) = … -/ cases i <;> cases j <;> simp
def He (s c:ℝ) (n:ℕ) (x:ℝ) := R0 n (x-c) (-s)
@[simp] lemma Hez (s c x) : He s c 0 x=1 := R0z ..
lemma Hes (s c n x) : He s c (n+1) x=(x-c)*He s c n x-n*s*He s c (n-1) x := by simp only [He,R0s];/-> ⊢ (x - c) * R0 n (x - c) (-s) + ↑n * -s * R0 (n - 1) (x - c) (-s) = (x - c) * R0 n (x - c) (-s) - ↑n * s * R0 (n - 1) (x - c) (-s) -/ ring
@[fun_prop] lemma Het (s c n) : TG (He s c n) := by
  induction n using Nat.strong_induction_on with | _ n ih
  --> ih : ∀ m < n, TG (He s c m)
  change TG fun x=>He s c n x
  rcases n with _|n
  --> ih : ∀ m < 0, TG (He s c m)  ⊢ TG fun x => He s c 0 x
  · simp
  --> ih : ∀ m < n + 1, TG (He s c m)  ⊢ TG fun x => He s c (n + 1) x
  have:=ih n (by omega);have:=ih (n-1) (by omega);simp only [Hes];/-> this✝ : TG (He s c n);  this : TG (He s c (n - 1))  ⊢ TG fun x => (x - c) * He s c n x - ↑n * s * He s c (n - 1) x -/ fun_prop
lemma Hed (s c n x) : HasDerivAt (He s c n) (n*He s c (n-1) x) x := by
  induction n using Nat.strong_induction_on with | _ n ih
  --> ih : ∀ m < n, HasDerivAt (He s c m) (↑m * He s c (m - 1) x) x
  change HasDerivAt (fun x=>He s c n x) _ _
  --> ⊢ HasDerivAt (fun x => He s c n x) (↑n * He s c (n - 1) x) x
  rcases n with _|n
  --> ih : ∀ m < 0, HasDerivAt (He s c m) (↑m * He s c (m - 1) x) x
  --> ⊢ HasDerivAt (fun x => He s c 0 x) (↑0 * He s c (0 - 1) x) x
  · simpa using hasDerivAt_const x (1:ℝ)
  --> ih : ∀ m < n + 1, HasDerivAt (He s c m) (↑m * He s c (m - 1) x) x
  --> ⊢ HasDerivAt (fun x => He s c (n + 1) x) (↑(n + 1) * He s c (n + 1 - 1) x) x
  simp only [Hes]
  --> ⊢ HasDerivAt (fun x => (x - c) * He s c n x - ↑n * s * He s c (n - 1) x) (↑(n + 1) * He s c (n + 1 - 1) x) x
  refine ((((hasDerivAt_id x).sub_const c).mul (ih n (by omega))).sub ((ih (n-1) (by omega)).const_mul (n*s))).congr_deriv ?_
  --> ⊢ 1 * He s c n x + (id x - c) * (↑n * He s c (n - 1) x) - ↑n * s * (↑(n - 1) * He s c (n - 1 - 1) x) = ↑(n + 1) * He s c (n + 1 - 1) x
  cases n <;> simp [Hes];/-> ih : ∀ m < n✝ + 1 + 1, HasDerivAt (He s c m) (↑m * He s c (m - 1) x) x  ⊢ (x - c) * He s c n✝ x - ↑n✝ * s * He s c (n✝ - 1) x + (x - c) * ((↑n✝ + 1) * He s c n✝ x) - (↑n✝ + 1) * s * (↑n✝ * He s c (n✝ - 1) x) = (↑n✝ + 1 + 1) * ((x - c) * He s c n✝ x - ↑n✝ * s * He s c (n✝ - 1) x) -/ ring
lemma gi1 {p:ℝ} (hp:0<p) (P:ℝ) {f:ℝ→ℝ} (h:TG f) : Integrable fun x=>f x*exp (-p*(x-P)^2) := by
  obtain ⟨g,h⟩:=gex' hp P h
  --> g : SchwartzMap ℝ ℝ;  h : ⇑g = fun x => f x * rexp (-p * ‖x - P‖ ^ 2)
  simpa [h] using g.integrable (μ:=volume)
lemma gd1 (p P x:ℝ) : HasDerivAt (fun x=>exp (-p*(x-P)^2)) (-2*p*(x-P)*exp (-p*(x-P)^2)) x :=
  ((((hasDerivAt_id x).sub_const P).pow 2).const_mul (-p)).exp.congr_deriv (by simp;ring)
lemma int1 {p:ℝ} (hp:0<p) (P A B s t:ℝ) (i j) : ∫x,He s A i x*He t B j x*exp (-p*(x-P)^2)=√(π/p)*RR i j P A B s t (1/p/2) := by
  let I (A B s t i j):=∫x,He s A i x*He t B j x*exp (-p*(x-P)^2)
  have st (A B s t i j) : I A B s t (i+1) j=(P-A)*I A B s t i j+i*(1/p/2-s)*I A B s t (i-1) j+j*(1/p/2)*I A B s t i (j-1) := by
    have k (i j) : Integrable fun x=>He s A i x*He t B j x*exp (-p*(x-P)^2) := gi1 hp P (by fun_prop)
    have a:=(k i j).const_mul (P-A);have b:=(k (i-1) j).const_mul (i*(1/p/2-s));have c:=(k i (j-1)).const_mul (j*(1/p/2))
    --> a : Integrable (fun x => (P - A) * (He s A i x * He t B j x * rexp (-p * (x - P) ^ 2))) volume
    --> b : Integrable (fun x => ↑i * (1 / p / 2 - s) * (He s A (i - 1) x * He t B j x * rexp (-p * (x - P) ^ 2))) volume
    --> c : Integrable (fun x => ↑j * (1 / p / 2) * (He s A i x * He t B (j - 1) x * rexp (-p * (x - P) ^ 2))) volume
    have := integral_eq_zero_of_hasDerivAt_of_integrable (fun x=>((((Hed s A i x).mul (Hed t B j x)).mul (gd1 p P x)).const_mul (1/p/2)).congr_deriv (by simp [Hes];field_simp;ring)) (((a.add b).add c).sub (k (i+1) j)) ((k i j).const_mul (1/p/2))
    --> this : ∫ (x : ℝ), ((((fun x => (P - A) * (He s A i x * He t B j x * rexp (-p * (x - P) ^ 2))) + fun x => ↑i * (1 / p / 2 - s) * (He s A (i - 1) x * He t B j x * rexp (-p * (x - P) ^ 2))) + fun x => ↑j * (1 / p / 2) * (He s A i x * He t B (j - 1) x * rexp (-p * (x - P) ^ 2))) - fun x => He s A (i + 1) x * He t B j x * rexp (-p * (x - P) ^ 2)) x = 0
    rw [integral_sub' ((a.add b).add c) (k _ _),integral_add' (a.add b) c,integral_add' a b] at this
    --> this : (((∫ (a : ℝ), (P - A) * (He s A i a * He t B j a * rexp (-p * (a - P) ^ 2))) + ∫ (a : ℝ), ↑i * (1 / p / 2 - s) * (He s A (i - 1) a * He t B j a * rexp (-p * (a - P) ^ 2))) + ∫ (a : ℝ), ↑j * (1 / p / 2) * (He s A i a * He t B (j - 1) a * rexp (-p * (a - P) ^ 2))) - ∫ (a : ℝ), He s A (i + 1) a * He t B j a * rexp (-p * (a - P) ^ 2) = 0
    simp only [integral_const_mul] at this
    --> this : ((((P - A) * ∫ (a : ℝ), He s A i a * He t B j a * rexp (-p * (a - P) ^ 2)) + ↑i * (1 / p / 2 - s) * ∫ (a : ℝ), He s A (i - 1) a * He t B j a * rexp (-p * (a - P) ^ 2)) + ↑j * (1 / p / 2) * ∫ (a : ℝ), He s A i a * He t B (j - 1) a * rexp (-p * (a - P) ^ 2)) - … = 0
    exact (sub_eq_zero.1 this).symm
  have sy (i j) : I B A t s j i=I A B s t i j := by simp only [I,mul_comm]
  change I A B s t i j=_
  --> ⊢ I A B s t i j = √(π / p) * RR i j P A B s t (1 / p / 2)
  unfold RR
  --> ⊢ I A B s t i j = √(π / p) * R i j (P - A) (P - B) (1 / p / 2 - s) (1 / p / 2 - t) (1 / p / 2)
  induction i using Nat.strong_induction_on generalizing j with | _ i ih
  --> ih : ∀ m < i, ∀ (j : ℕ), I A B s t m j = √(π / p) * R m j (P - A) (P - B) (1 / p / 2 - s) (1 / p / 2 - t) (1 / p / 2)
  rcases i with _|i
  --> ih : ∀ m < 0, ∀ (j : ℕ), I A B s t m j = √(π / p) * R m j (P - A) (P - B) (1 / p / 2 - s) (1 / p / 2 - t) (1 / p / 2)
  --> ⊢ I A B s t 0 j = √(π / p) * R 0 j (P - A) (P - B) (1 / p / 2 - s) (1 / p / 2 - t) (1 / p / 2)
  · rw [Rz]
    --> ⊢ I A B s t 0 j = √(π / p) * R0 j (P - B) (1 / p / 2 - t)
    induction j using Nat.strong_induction_on with | _ j jh
    --> jh : ∀ m < j, I A B s t 0 m = √(π / p) * R0 m (P - B) (1 / p / 2 - t)
    rcases j with _|j
    --> jh : ∀ m < 0, I A B s t 0 m = √(π / p) * R0 m (P - B) (1 / p / 2 - t)
    --> ⊢ I A B s t 0 0 = √(π / p) * R0 0 (P - B) (1 / p / 2 - t)
    · simp only [I,Hez,R0z,one_mul,mul_one];/-> ⊢ ∫ (x : ℝ), rexp (-p * (x - P) ^ 2) = √(π / p) -/ rw [integral_sub_right_eq_self (fun x=>exp (-p*x^2)),integral_gaussian]
    --> jh : ∀ m < j + 1, I A B s t 0 m = √(π / p) * R0 m (P - B) (1 / p / 2 - t)
    --> ⊢ I A B s t 0 (j + 1) = √(π / p) * R0 (j + 1) (P - B) (1 / p / 2 - t)
    rw [←sy,st];simp only [sy];rw [jh j (by omega),jh (j-1) (by omega),R0s];push_cast;/-> ⊢ (P - B) * (√(π / p) * R0 j (P - B) (1 / p / 2 - t)) + ↑j * (1 / p / 2 - t) * (√(π / p) * R0 (j - 1) (P - B) (1 / p / 2 - t)) + 0 * (1 / p / 2) * (√(π / p) * R0 j (P - B) (1 / p / 2 - t)) = √(π / p) * ((P - B) * R0 j (P - B) (1 / p / 2 - t) + ↑j * (1 / p / 2 - t) * R0 (j - 1) (P - B) (1 / p / 2 - t)) -/ ring
  --> ih : ∀ m < i + 1, …
  --> ⊢ I A B s t (i + 1) j = √(π / p) * R (i + 1) j (P - A) (P - B) (1 / p / 2 - s) (1 / p / 2 - t) (1 / p / 2)
  rw [st,Rs,ih i (by omega),ih i (by omega),ih (i-1) (by omega)];ring
lemma nsq (x:Space) : ‖x‖^2=x 0^2+x 1^2+x 2^2 := by simp [EuclideanSpace.norm_sq_eq,Fin.sum_univ_three]
def pol (s:ℝ) (c:Space) (n:Fin 3→ℕ) (x:Space) := ∏d,He s (c d) (n d) (x d)
lemma cot (d) : TG fun x:Space=>x d := (EuclideanSpace.proj d:Space→L[ℝ]ℝ).hasTemperateGrowth
lemma polt (s c n) : TG (pol s c n) := by
  unfold pol;simp only [Fin.prod_univ_three]
  --> ⊢ TG fun x => He s (c.ofLp 0) (n 0) (x.ofLp 0) * He s (c.ofLp 1) (n 1) (x.ofLp 1) * He s (c.ofLp 2) (n 2) (x.ofLp 2)
  have h (d):=(Het s (c d) (n d)).comp (cot d)
  --> h : ∀ (d : Fin 3), TG (He s (c.ofLp d) (n d) ∘ fun x => x.ofLp d)
  exact ((h 0).mul (h 1)).mul (h 2)
def prim (a s:ℝ) (c:Space) (n:Fin 3→ℕ) : SS := if h:0<a then (gex' h c (polt s c n)).choose else 0
lemma prima {a} (h:0<a) (s c n x) : prim a s c n x=pol s c n x*exp (-a*‖x-c‖^2) := by
  rw [prim,dif_pos h,(gex' h c (polt s c n)).choose_spec]
lemma gprod (a:ℝ) (x c:Space) : exp (-a*‖x-c‖^2)=∏d,exp (-a*(x d-c d)^2) := by
  rw [←exp_sum,←mul_sum,nsq,Fin.sum_univ_three];rfl
lemma primb {a} (h:0<a) (s c n x) : prim a s c n x=∏d,He s (c d) (n d) (x d)*exp (-a*(x d-c d)^2) := by
  rw [prima h,gprod,pol,prod_mul_distrib]
lemma int3 {p:ℝ} (hp:0<p) (P A B:Space) (s t n m) : ∫x,pol s A n x*pol t B m x*exp (-p*‖x-P‖^2)=nn p*∏d,RR (n d) (m d) (P d) (A d) (B d) s t (1/p/2) := by
  simp only [gprod,pol,←prod_mul_distrib]
  --> ⊢ ∫ (x : Space), ∏ x_1, He s (A.ofLp x_1) (n x_1) (x.ofLp x_1) * He t (B.ofLp x_1) (m x_1) (x.ofLp x_1) * rexp (-p * (x.ofLp x_1 - P.ofLp x_1) ^ 2) = nn p * ∏ x, RR (n x) (m x) (P.ofLp x) (A.ofLp x) (B.ofLp x) s t (1 / p / 2)
  rw [←(PiLp.volume_preserving_toLp (Fin 3)).integral_comp (MeasurableEquiv.toLp 2 _).measurableEmbedding]
  --> ⊢ ∫ (x : Fin 3 → ℝ), ∏ x_1, He s (A.ofLp x_1) (n x_1) ((WithLp.toLp 2 x).ofLp x_1) * He t (B.ofLp x_1) (m x_1) ((WithLp.toLp 2 x).ofLp x_1) * rexp (-p * ((WithLp.toLp 2 x).ofLp x_1 - P.ofLp x_1) ^ 2) ∂volume = …
  refine (integral_fintype_prod_volume_eq_prod (fun d x=>He s (A d) (n d) x*He t (B d) (m d) x*exp (-p*(x-P d)^2))).trans ?_
  --> ⊢ ∏ i, ∫ (x : ℝ), He s (A.ofLp i) (n i) x * He t (B.ofLp i) (m i) x * rexp (-p * (x - P.ofLp i) ^ 2) = …
  simp only [int1 hp,prod_mul_distrib];congr 1
  --> ⊢ ∏ x, √(π / p) = nn p
  rw [Fin.prod_univ_three,mul_self_sqrt (by positivity)];/-> ⊢ π / p * √(π / p) = nn p -/ rfl
lemma imul (f g:SS) : Integrable fun x=>f x*g x := (f.memLp 2).integrable_mul (g.memLp 2)
def ip : LinearMap.BilinForm ℝ SS := LinearMap.mk₂ ℝ (fun f g=>∫x,f x*g x)
  (fun f g h=>by simp [add_mul,integral_add (imul f h) (imul g h)]) (fun c f g=>by simp [mul_assoc,integral_const_mul])
  (fun f g h=>by simp [mul_add,integral_add (imul f g) (imul f h)]) (fun c f g=>by simp [mul_left_comm _ c,integral_const_mul])
lemma ipa (f g) : ip f g=∫x,f x*g x := rfl
lemma ips (f g) : ip f g=ip g f := by simp only [ipa,mul_comm]
lemma ipp (f) : 0 ≤ ip f f := integral_nonneg fun _=>mul_self_nonneg _
def ee (d:Fin 3) : Space := EuclideanSpace.single d 1
def D (d:Fin 3) : SS→L[ℝ]SS := LineDeriv.lineDerivOpCLM ℝ SS (ee d)
lemma Da (d f x) : D d f x=fderiv ℝ f x (ee d) := rfl
lemma ipD (d f g) : ip f (D d g)= -ip (D d f) g := SchwartzMap.integral_mul_lineDerivOp_right_eq_neg_left f g (ee d)
lemma Dprod (f:SS) (u:Fin 3→ℝ→ℝ) (d) (v v':ℝ→ℝ) (h:∀x,f x=v (x d)*∏k∈univ.erase d,u k (x k)) (hv:∀x,HasDerivAt v (v' x) x) (x) : D d f x=v' (x d)*∏k∈univ.erase d,u k (x k) := by
  refine HasDerivAt.unique ((f.differentiableAt (x:=x)).hasFDerivAt.hasLineDerivAt (ee d)) ?_
  --> ⊢ HasDerivAt (fun t => f (x + t • ee d)) (v' (x.ofLp d) * ∏ k ∈ univ.erase d, u k (x.ofLp k)) 0
  have := ((hv (x d+0)).comp_const_add (x d) 0).mul_const (∏k∈univ.erase d,u k (x k))
  --> this : HasDerivAt (fun y => v (x.ofLp d + y) * ∏ k ∈ univ.erase d, u k (x.ofLp k)) (v' (x.ofLp d + 0) * ∏ k ∈ univ.erase d, u k (x.ofLp k)) 0
  rw [add_zero] at this
  --> this : HasDerivAt … (v' (x.ofLp d) * ∏ k ∈ univ.erase d, u k (x.ofLp k)) 0
  refine this.congr_of_eventuallyEq (.of_forall fun t=>?_)
  --> t : (fun x => ℝ) d
  --> ⊢ (fun t => f (x + t • ee d)) t = (fun y => v (x.ofLp d + y) * ∏ k ∈ univ.erase d, u k (x.ofLp k)) t
  simp only [h];congr 1
  --> ⊢ v ((x + t • ee d).ofLp d) = v (x.ofLp d + t)
  · simp [ee]
  --> ⊢ ∏ x_1 ∈ univ.erase d, u x_1 ((x + t • ee d).ofLp x_1) = ∏ x_1 ∈ univ.erase d, u x_1 (x.ofLp x_1)
  exact prod_congr rfl fun k hk=>by simp [ee,ne_of_mem_erase hk]
def rest (a s:ℝ) (c:Space) (n:Fin 3→ℕ) (d) (x:Space) := ∏k∈univ.erase d,He s (c k) (n k) (x k)*exp (-a*(x k-c k)^2)
lemma primc {a} (h:0<a) (s c n d x) : prim a s c n x=He s (c d) (n d) (x d)*exp (-a*(x d-c d)^2)*rest a s c n d x := by
  rw [primb h,←mul_prod_erase _ _ (mem_univ d)];/-> ⊢ … * ∏ x_1 ∈ univ.erase d, He s (c.ofLp x_1) (n x_1) (x.ofLp x_1) * rexp (-a * (x.ofLp x_1 - c.ofLp x_1) ^ 2) = He s (c.ofLp d) (n d) (x.ofLp d) * rexp (-a * (x.ofLp d - c.ofLp d) ^ 2) * rest a s c n d x -/ rfl
lemma primu {a} (h:0<a) (s c n d k x) : prim a s c (Function.update n d k) x=He s (c d) k (x d)*exp (-a*(x d-c d)^2)*rest a s c n d x := by
  rw [primc h _ _ _ d,Function.update_self];congr 1
  --> ⊢ rest a s c (Function.update n d k) d x = rest a s c n d x
  exact prod_congr rfl fun k hk=>by simp [ne_of_mem_erase hk]
lemma DDp {a} (h:0<a) (s c n d x) : D d (D d (prim a s c n)) x=(n d*((n d-1:ℕ)*He s (c d) (n d-1-1) (x d))-4*a*(x d-c d)*n d*He s (c d) (n d-1) (x d)+(4*a^2*(x d-c d)^2-2*a)*He s (c d) (n d) (x d))*exp (-a*(x d-c d)^2)*rest a s c n d x := by
  let u (k y):=He s (c k) (n k) y*exp (-a*(y-c k)^2)
  have h1:=Dprod _ u d (u d) _ (primc h s c n d) (fun y=>(Hed _ _ _ y).mul (gd1 a (c d) y))
  --> h1 : ∀ (x : Space), ((D d) (prim a s c n)) x = (↑(n d) * He s (c.ofLp d) (n d - 1) (x.ofLp d) * rexp (-a * (x.ofLp d - c.ofLp d) ^ 2) + He s (c.ofLp d) (n d) (x.ofLp d) * (-2 * a * (x.ofLp d - c.ofLp d) * rexp (-a * (x.ofLp d - c.ofLp d) ^ 2))) * ∏ k ∈ univ.erase d, u k (x.ofLp k)
  have h2:=Dprod (D d (prim a s c n)) u d _ _ (by exact h1) (hv:=fun y=>(((Hed s (c d) (n d-1) y).const_mul (n d:ℝ)).mul (gd1 a (c d) y)).add ((Hed s (c d) (n d) y).mul ((((hasDerivAt_id y).sub_const (c d)).const_mul (-2*a)).mul (gd1 a (c d) y)))) x
  rw [h2];simp only [rest,u,Pi.mul_apply,id];ring
lemma DDq {a} (h:0<a) (c n d) : D d (D d (prim a (1/(2*a)) c n))=(4*a^2)•prim a (1/(2*a)) c (Function.update n d (n d+2)) := by
  ext x;rw [DDp h,SchwartzMap.smul_apply,primu h,smul_eq_mul]
  --> x : Space  ⊢ (long)
  rcases n d with _|k <;> simp [Hes] <;> field_simp <;> ring
def mu (u:Space→ℝ) : SS→L[ℝ]SS := SchwartzMap.smulLeftCLM ℝ u
lemma mua {u} (h:TG u) (f x) : mu u f x=u x*f x := by simp [mu,h]
lemma mus {u} (h:TG u) (f g) : ip f (mu u g)=ip (mu u f) g := by simp only [ipa,mua h];congr 1;ext;/-> x✝ : Space  ⊢ f x✝ * (u x✝ * g x✝) = u x✝ * f x✝ * g x✝ -/ ring
def TT : SS→L[ℝ]SS := (-1/2:ℝ)•∑d,(D d).comp (D d)
lemma TTa (f) : TT f=(-1/2:ℝ)•∑d,D d (D d f) := by simp [TT]
lemma TTi (f g) : ip f (TT g)=(∑d,ip (D d f) (D d g))/2 := by
  simp only [TTa,map_smul,map_sum,ipD _ f,sum_neg_distrib,smul_eq_mul];/-> ⊢ -1 / 2 * -∑ x, (ip ((D x) f)) ((D x) g) = (∑ x, (ip ((D x) f)) ((D x) g)) / 2 -/ ring
lemma TTs (f g) : ip f (TT g)=ip (TT f) g := by rw [ips _ g,TTi,TTi];/-> ⊢ (∑ d, (ip ((D d) f)) ((D d) g)) / 2 = (∑ d, (ip ((D d) g)) ((D d) f)) / 2 -/ simp only [ips]
lemma TTp (f) : 0 ≤ ip f (TT f) := by rw [TTi];/-> ⊢ 0 ≤ (∑ d, (ip ((D d) f)) ((D d) f)) / 2 -/ exact div_nonneg (sum_nonneg fun _ _=>ipp _) (by norm_num)
lemma nnp {p} (h:0<p) : 0<nn p := by unfold nn;positivity
lemma ssum {ι} (s:Finset ι) (f:ι→SS) (x) : (∑i∈s,f i) x=∑i∈s,f i x := by simp
end Z
end

noncomputable section
namespace Z
open MeasureTheory Real Finset Numerics
set_option maxHeartbeats 1000000
def her (w:ℝ) (n:Fin 3→ℕ) := prim (w/2) (1/(2*w)) 0 n
def hnm (w:ℝ) (n:Fin 3→ℕ) := nn w*∏d,((n d).factorial*(1/(2*w))^n d)
lemma Ror (h:ℝ) (i j) : R i j 0 0 0 0 h=if i=j then i.factorial*h^i else 0 := by
  induction i generalizing j with
  --> ⊢ R 0 j 0 0 0 0 h = if 0 = j then ↑(Nat.factorial 0) * h ^ 0 else 0
  | zero => cases j <;> simp [Rz,R0z,R0s]
  | succ i ih =>
    --> ih : ∀ (j : ℕ), R i j 0 0 0 0 h = if i = j then ↑i.factorial * h ^ i else 0
    --> ⊢ R (i + 1) j 0 0 0 0 h = if i + 1 = j then ↑(i + 1).factorial * h ^ (i + 1) else 0
    rcases j with _|j <;> simp [Rs,ih]
    --> ⊢ (if i = j then (↑j + 1) * h * (↑i.factorial * h ^ i) else 0) = if i = j then ↑(i + 1).factorial * h ^ (i + 1) else 0
    split_ifs with e <;> simp [e,Nat.factorial_succ];/-> e : i = j  ⊢ (↑j + 1) * h * (↑j.factorial * h ^ j) = (↑j + 1) * ↑j.factorial * h ^ (j + 1) -/ ring
lemma qt : TG fun x:Space=>‖x‖^2 := Function.hasTemperateGrowth_norm_sq _
lemma funi {G:Space→ℂ} (i:Integrable G) (h:∀ξ,FourierTransform.fourier G ξ=0) : ∀ᵐx,G x=0 := …  -- left out, as it's proved elsewhere
section
variable {w:ℝ} (hw:0<w)
include hw
lemma hnp (n) : 0<hnm w n := by have:=nnp hw;unfold hnm;/-> this : 0 < nn w  ⊢ 0 < nn w * ∏ d, ↑(n d).factorial * (1 / (2 * w)) ^ n d -/ positivity
lemma hor (n m) : ip (her w n) (her w m)=if n=m then hnm w n else 0 := by
  have:=int3 hw 0 0 0 (1/(2*w)) (1/(2*w)) n m
  --> this : ∫ (x : Space), pol (1 / (2 * w)) 0 n x * pol (1 / (2 * w)) 0 m x * rexp (-w * ‖x - 0‖ ^ 2) = nn w * ∏ d, RR (n d) (m d) (WithLp.ofLp 0 d) (WithLp.ofLp 0 d) (WithLp.ofLp 0 d) (1 / (2 * w)) (1 / (2 * w)) (1 / w / 2)
  refine Eq.trans ?_ (this.trans ?_)
  --> ⊢ (ip (her w n)) (her w m) = ∫ (x : Space), pol (1 / (2 * w)) 0 n x * pol (1 / (2 * w)) 0 m x * rexp (-w * ‖x - 0‖ ^ 2)
  · rw [ipa];congr 1;ext x;simp only [her,prima (half_pos hw)];rw [mul_mul_mul_comm,←exp_add];congr 2;/-> x : Space  ⊢ -(w / 2) * ‖x - 0‖ ^ 2 + -(w / 2) * ‖x - 0‖ ^ 2 = -w * ‖x - 0‖ ^ 2 -/ ring
  --> ⊢ nn w * ∏ d, RR (n d) (m d) (WithLp.ofLp 0 d) (WithLp.ofLp 0 d) (WithLp.ofLp 0 d) (1 / (2 * w)) (1 / (2 * w)) (1 / w / 2) = if n = m then hnm w n else 0
  simp only [RR,show 1/w/2=1/(2*w) by ring,sub_self,Ror,Fintype.prod_ite_zero,←funext_iff,hnm,mul_ite,mul_zero]
lemma heig (n) : TT (her w n)+(w^2/2)•mu (‖·‖^2) (her w n)=(w*((n 0+n 1+n 2:ℕ)+3/2))•her w n := by
  have this (d x) : D d (D d (her w n)) x=(w^2*x d^2-w*(2*n d+1))*her w n x := by
    rw [her,DDp (half_pos hw),primc (half_pos hw) _ _ _ d]
    rcases n d with _|_|k <;> simp [Hes,-mul_eq_mul_right_iff] <;> field_simp <;> ring
  ext x;simp only [TTa,SchwartzMap.add_apply,SchwartzMap.smul_apply,mua qt,Fin.sum_univ_three,this];simp only [nsq,smul_eq_mul];push_cast;/-> x : Space  ⊢ -1 / 2 * ((w ^ 2 * x.ofLp 0 ^ 2 - w * (2 * ↑(n 0) + 1)) * (her w n) x + (w ^ 2 * x.ofLp 1 ^ 2 - w * (2 * ↑(n 1) + 1)) * (her w n) x + (w ^ 2 * x.ofLp 2 ^ 2 - w * (2 * ↑(n 2) + 1)) * (her w n) x) + w ^ 2 / 2 * ((x.ofLp 0 ^ 2 + x.ofLp 1 ^ 2 + x.ofLp 2 ^ 2) * (her w n) x) = w * (↑(n 0) + ↑(n 1) + ↑(n 2) + 3 / 2) * (her w n) x -/ ring
lemma hcomp {g:Space→ℝ} (hg:MemLp g 2) (h:∀n,∫x,her w n x*g x=0) : ∀ᵐx,g x=0 := by
  have h2:=half_pos hw
  --> h2 : 0 < w / 2
  have I (f:SS) : Integrable fun x=>f x*g x := (f.memLp 2).integrable_mul hg
  let V:=Submodule.span ℝ (Set.range (her w))
  have v0 (f) (hf:f∈V) : ∫x,f x*g x=0 := by
    induction hf using Submodule.span_induction with
    --> hf : f ∈ Set.range (her w)
    | mem f hf => obtain ⟨n,rfl⟩:=hf;/-> n : Fin 3 → ℕ  ⊢ ∫ (x : Space), (her w n) x * g x = 0 -/ exact h n
    --> ⊢ ∫ (x : Space), 0 x * g x = 0
    | zero => simp
    --> a b : SS;  hx✝ : a ∈ Submodule.span ℝ (Set.range (her w))
    --> hy✝ : b ∈ Submodule.span ℝ (Set.range (her w));  c : ∫ (x : Space), a x * g x = 0
    --> d : ∫ (x : Space), b x * g x = 0  ⊢ ∫ (x : Space), (a + b) x * g x = 0
    | add a b _ _ c d => simp [add_mul,integral_add (I a) (I b),c,d]
    --> a : ℝ;  b : SS;  hx✝ : b ∈ Submodule.span ℝ (Set.range (her w));  c : ∫ (x : Space), b x * g x = 0
    --> ⊢ ∫ (x : Space), (a • b) x * g x = 0
    | smul a b _ c => simp [mul_assoc,integral_const_mul,c]
  have vm (n) : her w n∈V := Submodule.subset_span ⟨n,rfl⟩
  have v1 (d) : V≤V.comap (mu (· d)).toLinearMap := by
    refine Submodule.span_le.2 ?_
    --> ⊢ Set.range (her w) ⊆ ↑(Submodule.comap (↑(mu fun x => x.ofLp d)) V)
    rintro _ ⟨n,rfl⟩
    --> n : Fin 3 → ℕ  ⊢ her w n ∈ ↑(Submodule.comap (↑(mu fun x => x.ofLp d)) V)
    have : mu (· d) (her w n)=her w (Function.update n d (n d+1))+(n d*(1/(2*w)))•her w (Function.update n d (n d-1)) := by
      ext x;simp only [mua (cot d),SchwartzMap.add_apply,SchwartzMap.smul_apply,her,primu h2];rw [primc h2 _ _ _ d];simp [Hes];/-> x : Space  ⊢ (long) -/ ring
    change mu (· d) (her w n)∈V
    rw [this];/-> ⊢ her w (Function.update n d (n d + 1)) + (↑(n d) * (1 / (2 * w))) • her w (Function.update n d (n d - 1)) ∈ V -/ exact V.add_mem (vm _) (V.smul_mem _ (vm _))
  have e0 (x) : her w 0 x=exp (-(w/2)*‖x‖^2) := by simp [her,prima h2,pol]
  have v2 (ξ:Space) (k:ℕ) : ∃f∈V,∀x,f x=inner ℝ x ξ^k*her w 0 x := by
    induction k with
    --> ⊢ ∃ f ∈ V, ∀ (x : Space), f x = inner ℝ x ξ ^ 0 * (her w 0) x
    | zero => exact ⟨_,vm 0,by simp⟩
    | succ k ih =>
      --> ih : ∃ f ∈ V, ∀ (x : Space), f x = inner ℝ x ξ ^ k * (her w 0) x
      --> ⊢ ∃ f ∈ V, ∀ (x : Space), f x = inner ℝ x ξ ^ (k + 1) * (her w 0) x
      obtain ⟨f,a,b⟩:=ih
      --> f : SS;  a : f ∈ V;  b : ∀ (x : Space), f x = inner ℝ x ξ ^ k * (her w 0) x
      refine ⟨∑d,ξ d•mu (· d) f,V.sum_mem fun d _=>V.smul_mem _ (v1 d a),fun x=>?_⟩
      --> x : Space  ⊢ (∑ d, ξ.ofLp d • (mu fun x => x.ofLp d) f) x = inner ℝ x ξ ^ (k + 1) * (her w 0) x
      simp [mua (cot _),b,Fin.sum_univ_three,PiLp.inner_apply,pow_succ];ring
  have := funi (G:=fun x=>(her w 0 x*g x:ℝ)) (I _).ofReal fun ξ=>by
    --> ξ : Space  ⊢ FourierTransform.fourier (fun x => ↑((her w 0) x * g x)) ξ = 0
    rw [Real.fourier_eq']
    --> ⊢ ∫ (v : Space), Complex.exp (↑(-2 * π * inner ℝ v ξ) * Complex.I) • ↑((her w 0) v * g v) = 0
    let z (x:Space):ℂ:=(-2*π*inner ℝ x ξ:ℝ)*Complex.I
    have zc:Continuous z:=by fun_prop
    have S (x) := (NormedSpace.expSeries_div_hasSum_exp ‖z x‖).mul_right ‖her w 0 x*g x‖
    --> S : ∀ (x : Space), HasSum (fun i => ‖z x‖ ^ i / ↑i.factorial * ‖(her w 0) x * g x‖) (NormedSpace.exp ‖z x‖ * ‖(her w 0) x * g x‖)
    have := hasSum_integral_of_dominated_convergence (μ:=volume) (F:=fun (k:ℕ) x=>z x^k/k.factorial*(her w 0 x*g x:ℝ)) (f:=fun x=>Complex.exp (z x)*(her w 0 x*g x:ℝ)) (fun k x=>‖z x‖^k/k.factorial*‖her w 0 x*g x‖)
      (fun k=>((zc.pow k).div_const _).aestronglyMeasurable.mul (I _).ofReal.1) (fun k=>.of_forall fun x=>by simp) (.of_forall fun x=>(S x).summable) (by
        --> ⊢ Integrable (fun a => ∑' (n : ℕ), ‖z a‖ ^ n / ↑n.factorial * ‖(her w 0) a * g a‖) volume
        simp only [(S _).tsum_eq,←Real.exp_eq_exp_ℝ]
        --> ⊢ Integrable (fun a => rexp ‖z a‖ * ‖(her w 0) a * g a‖) volume
        refine ((I (her (w/2) 0)).norm.const_mul (exp ((2*π*‖ξ‖)^2/w))).mono' (zc.norm.rexp.aestronglyMeasurable.mul (I _).norm.1) (.of_forall fun x=>?_)
        --> x : Space
        --> ⊢ ‖rexp ‖z x‖ * ‖(her w 0) x * g x‖‖ ≤ rexp ((2 * π * ‖ξ‖) ^ 2 / w) * ‖(her (w / 2) 0) x * g x‖
        have e1: her (w/2) 0 x=exp (-(w/2/2)*‖x‖^2) := by simp [her,prima (half_pos h2),pol]
        have:‖z x‖≤2*π*(‖x‖*‖ξ‖) := by simp [z,abs_of_pos pi_pos];gcongr;/-> ⊢ |inner ℝ x ξ| ≤ ‖x‖ * ‖ξ‖ -/ exact abs_real_inner_le_norm _ _
        have:2*π*(‖x‖*‖ξ‖)-w/4*‖x‖^2≤(2*π*‖ξ‖)^2/w := by rw [le_div_iff₀ hw];/-> ⊢ (2 * π * (‖x‖ * ‖ξ‖) - w / 4 * ‖x‖ ^ 2) * w ≤ (2 * π * ‖ξ‖) ^ 2 -/ nlinarith [sq_nonneg (2*π*‖ξ‖-w/2*‖x‖)]
        simp only [e0,e1,norm_mul,norm_eq_abs,abs_exp,abs_abs,←mul_assoc,←exp_add];gcongr exp ?_*_;/-> ⊢ ‖z x‖ + -(w / 2) * ‖x‖ ^ 2 ≤ (2 * π * ‖ξ‖) ^ 2 / w + -(w / 2 / 2) * ‖x‖ ^ 2 -/ linarith)
      (.of_forall fun x=>by rw [Complex.exp_eq_exp_ℂ];/-> x : Space  ⊢ HasSum (fun n => z x ^ n / ↑n.factorial * ↑((her w 0) x * g x)) (NormedSpace.exp (z x) * ↑((her w 0) x * g x)) -/ exact (NormedSpace.expSeries_div_hasSum_exp (z x)).mul_right _)
    --> this : HasSum (fun n => ∫ (a : Space), z a ^ n / ↑n.factorial * ↑((her w 0) a * g a)) (∫ (a : Space), Complex.exp (z a) * ↑((her w 0) a * g a))
    refine this.unique (hasSum_zero.congr_fun fun k=>?_)
    --> k : ℕ  ⊢ ∫ (a : Space), z a ^ k / ↑k.factorial * ↑((her w 0) a * g a) = 0
    obtain ⟨f,a,b⟩:=v2 ξ k
    --> f : SS;  a : f ∈ V;  b : ∀ (x : Space), f x = inner ℝ x ξ ^ k * (her w 0) x
    trans ∫x,((-2*π*Complex.I)^k/k.factorial)*(f x*g x:ℝ)
    --> ⊢ … = ∫ (x : Space), (-2 * ↑π * Complex.I) ^ k / ↑k.factorial * ↑(f x * g x)
    · congr 1;ext x;simp only [b,z];push_cast;simp only [mul_pow];/-> x : Space  ⊢ (-2) ^ k * ↑π ^ k * ↑(inner ℝ x ξ) ^ k * Complex.I ^ k / ↑k.factorial * (↑((her w 0) x) * ↑(g x)) = (-2) ^ k * ↑π ^ k * Complex.I ^ k / ↑k.factorial * (↑(inner ℝ x ξ) ^ k * ↑((her w 0) x) * ↑(g x)) -/ ring
    --> ⊢ ∫ (x : Space), (-2 * ↑π * Complex.I) ^ k / ↑k.factorial * ↑(f x * g x) = 0
    rw [integral_const_mul,integral_complex_ofReal,v0 f a];/-> ⊢ (-2 * ↑π * Complex.I) ^ k / ↑k.factorial * ↑0 = 0 -/ simp
  --> this : ∀ᵐ (x : Space), ↑((her w 0) x * g x) = 0
  filter_upwards [this] with x hx
  --> x : Space;  hx : ↑((her w 0) x * g x) = 0
  simpa [e0] using hx
lemma osc (N:ℕ) (s:Finset (Fin 3→ℕ)) (hs:∀n∉s,N≤n 0+n 1+n 2) (f:SS) : w*(N+3/2)*ip f f ≤ ip f (TT f)+w^2/2*ip f (mu (‖·‖^2) f)+∑n∈s,w*(N-(n 0+n 1+n 2):ℕ)/hnm w n*ip (her w n) f^2 := by
  have li (f:SS) (g:Lp ℝ 2 (volume:Measure Space)) : inner ℝ (f.toLp 2) g=∫x,f x*g x := by
    rw [L2.inner_def];apply integral_congr_ae;filter_upwards [f.coeFn_toLp 2] with x h;/-> x : Space;  h : ↑↑(SchwartzMap.toLp f 2 volume) x = f x  ⊢ inner ℝ (↑↑(SchwartzMap.toLp f 2 volume) x) (↑↑g x) = f x * ↑↑g x -/ simp [h,mul_comm]
  have lj (f g:SS) : inner ℝ (f.toLp 2) (g.toLp 2)=ip f g := by
    rw [li];apply integral_congr_ae;filter_upwards [g.coeFn_toLp 2] with x h;/-> x : Space;  h : ↑↑(SchwartzMap.toLp g 2 volume) x = g x  ⊢ f x * ↑↑(SchwartzMap.toLp g 2 volume) x = f x * g x -/ simp [h]
  let v (n):=(√(hnm w n))⁻¹•(her w n).toLp 2
  have sq (n) : (√(hnm w n))⁻¹*(√(hnm w n))⁻¹=(hnm w n)⁻¹ := by rw [←mul_inv,mul_self_sqrt (hnp hw n).le]
  have o:Orthonormal ℝ v := by
    rw [orthonormal_iff_ite];intro n m;simp only [v,real_inner_smul_left,real_inner_smul_right,lj,hor hw]
    --> n m : Fin 3 → ℕ
    --> ⊢ (√(hnm w m))⁻¹ * ((√(hnm w n))⁻¹ * if n = m then hnm w n else 0) = if n = m then 1 else 0
    split_ifs with h <;> simp [h,←mul_assoc,sq,(hnp hw m).ne']
  let b:=HilbertBasis.mkOfOrthogonalEqBot o (by
    --> ⊢ (Submodule.span ℝ (Set.range v))ᗮ = ⊥
    rw [Submodule.eq_bot_iff];intro g hg
    --> g : ↥(Lp ℝ 2 volume);  hg : g ∈ (Submodule.span ℝ (Set.range v))ᗮ  ⊢ g = 0
    refine Lp.eq_zero_iff_ae_eq_zero.2 (hcomp hw (Lp.memLp g) fun n=>?_)
    --> n : Fin 3 → ℕ  ⊢ ∫ (x : Space), (her w n) x * ↑↑g x = 0
    have:=hg (v n) (Submodule.subset_span ⟨n,rfl⟩)
    --> this : inner ℝ (v n) g = 0
    simpa [v,real_inner_smul_left,li,(sqrt_pos.2 (hnp hw n)).ne'] using this)
  have P (g:SS) : HasSum (fun n=>(hnm w n)⁻¹*ip (her w n) f*ip (her w n) g) (ip f g) := by
    rw [←lj];refine (b.hasSum_inner_mul_inner _ _).congr_fun fun n=>?_
    --> n : Fin 3 → ℕ
    --> ⊢ … = inner ℝ (SchwartzMap.toLp f 2 volume) (b n) * inner ℝ (b n) (SchwartzMap.toLp g 2 volume)
    simp only [b,HilbertBasis.coe_mkOfOrthogonalEqBot,v,real_inner_smul_left,real_inner_smul_right,lj,←sq,ips f];/-> ⊢ (√(hnm w n))⁻¹ * (√(hnm w n))⁻¹ * (ip (her w n)) f * (ip (her w n)) g = (√(hnm w n))⁻¹ * (ip (her w n)) f * ((√(hnm w n))⁻¹ * (ip (her w n)) g) -/ ring
  have := hasSum_le (fun n=>?_) ((P f).mul_left (w*(N+3/2))) (((P (TT f)).add ((P (mu (‖·‖^2) f)).mul_left (w^2/2))).add (hasSum_sum_of_ne_finset_zero (s:=s) (f:=fun n=>w*(N-(n 0+n 1+n 2):ℕ)/hnm w n*ip (her w n) f^2) fun n h=>by simp [Nat.sub_eq_zero_of_le (hs n h)]))
  --> this : w * (↑N + 3 / 2) * (ip f) f ≤ (ip f) (TT f) + w ^ 2 / 2 * (ip f) ((mu fun x => ‖x‖ ^ 2) f) + ∑ b ∈ s, w * ↑(N - (b 0 + b 1 + b 2)) / hnm w b * (ip (her w b)) f ^ 2
  · exact this
  --> n : Fin 3 → ℕ
  --> ⊢ w * (↑N + 3 / 2) * ((hnm w n)⁻¹ * (ip (her w n)) f * (ip (her w n)) f) ≤ (hnm w n)⁻¹ * (ip (her w n)) f * (ip (her w n)) (TT f) + w ^ 2 / 2 * ((hnm w n)⁻¹ * (ip (her w n)) f * (ip (her w n)) ((mu fun x => ‖x‖ ^ 2) f)) + …
  have e:=congrArg (ip · f) (heig hw n)
  --> e : (ip (TT (her w n) + (w ^ 2 / 2) • (mu fun x => ‖x‖ ^ 2) (her w n))) f = (ip ((w * (↑(n 0 + n 1 + n 2) + 3 / 2)) • her w n)) f
  simp only [map_add,map_smul,LinearMap.add_apply,LinearMap.smul_apply,smul_eq_mul,←TTs,←mus qt] at e
  --> e : (ip (her w n)) (TT f) + w ^ 2 / 2 * (ip (her w n)) ((mu fun x => ‖x‖ ^ 2) f) = w * (↑(n 0 + n 1 + n 2) + 3 / 2) * (ip (her w n)) f
  have k:(N:ℝ)≤(N-(n 0+n 1+n 2):ℕ)+(n 0+n 1+n 2:ℕ) := by norm_cast;/-> ⊢ N ≤ N - (n 0 + n 1 + n 2) + (n 0 + n 1 + n 2) -/ omega
  have:=hnp hw n
  --> this : 0 < hnm w n
  linear_combination (w/hnm w n*ip (her w n) f^2)*k-((hnm w n)⁻¹*ip (her w n) f)*e
end
def ga (a:ℝ) (x:Space) := exp (-a*‖x‖^2)
lemma gat {a} (h:0≤a) : TG (ga a) := by unfold ga;simpa using gtg h (0:Space)
def pr (f g:SS) : SS := mu f g
lemma pra (f g x) : pr f g x=f x*g x := mua f.hasTemperateGrowth ..
def II : SS→L[ℝ]ℝ := SchwartzMap.integralCLM ℝ volume
lemma IIp (f g) : II (pr f g)=ip f g := by simp [II,pra,ipa]
lemma IIn (f:SS) (h:∀x,0≤f x) : 0≤II f := by simp [II];/-> ⊢ 0 ≤ ∫ (x : Space), f x -/ exact integral_nonneg h
lemma Dmu {u:Space→ℝ} (h:TG u) (d f x) : D d (mu u f) x=fderiv ℝ u x (ee d)*f x+u x*D d f x := by
  rw [Da,funext (mua h f),fderiv_fun_mul (h.1.differentiable (by simp) x) f.differentiableAt];simp [Da];/-> ⊢ u x * (fderiv ℝ (⇑f) x) (ee d) + f x * (fderiv ℝ u x) (ee d) = (fderiv ℝ u x) (ee d) * f x + u x * (fderiv ℝ (⇑f) x) (ee d) -/ ring
lemma dga (a d x) : fderiv ℝ (ga a) x (ee d)= -2*a*x d*ga a x := by
  unfold ga;rw [((hasStrictFDerivAt_norm_sq x).hasFDerivAt.const_mul (-a)).exp.fderiv];simp [ee,EuclideanSpace.inner_single_right];/-> ⊢ rexp (-(a * ‖x‖ ^ 2)) * (a * (2 * x.ofLp d)) = 2 * a * x.ofLp d * rexp (-(a * ‖x‖ ^ 2)) -/ ring
lemma dco (d x) : fderiv ℝ (fun x:Space=>x d) x (ee d)=1 := by
  change fderiv ℝ (EuclideanSpace.proj d:Space→L[ℝ]ℝ) _ _=_;rw [ContinuousLinearMap.fderiv];/-> ⊢ (EuclideanSpace.proj d) (ee d) = 1 -/ simp [ee]
lemma osc2 {w a:ℝ} (ha:0<a) (h:a≤w) (N:ℕ) (s:Finset (Fin 3→ℕ)) (hs:∀n∉s,N≤n 0+n 1+n 2) (f:SS) : (w*(N+3/2)-3/2*a+(w^2-a^2)*25/a)*ip f (mu (ga a) f)-(w^2-a^2)*25/a*ip f (mu (ga (49/50*a)) f) ≤ ip f (TT f)+∑n∈s,w*(N-(n 0+n 1+n 2):ℕ)/hnm w n*ip (prim ((w+a)/2) (1/(2*w)) 0 n) f^2 := by
  have hw:=ha.trans_le h
  --> hw : 0 < w
  have t:=gat (half_pos ha).le;have t1:=gat ha.le;have t2:=gat (a:=49/50*a) (by positivity)
  --> t : TG (ga (a / 2));  t1 : TG (ga a);  t2 : TG (ga (49 / 50 * a))
  let g:=mu (ga (a/2)) f
  have o:=osc hw N s hs g
  --> o : w * (↑N + 3 / 2) * (ip g) g ≤ (ip g) (TT g) + w ^ 2 / 2 * (ip g) ((mu fun x => ‖x‖ ^ 2) g) + ∑ n ∈ s, w * ↑(N - (n 0 + n 1 + n 2)) / hnm w n * (ip (her w n)) g ^ 2
  have e (n) : ip (her w n) g=ip (prim ((w+a)/2) (1/(2*w)) 0 n) f := by
    simp only [ipa,g,mua t,her,prima (half_pos hw),prima (half_pos (add_pos hw ha)),ga,sub_zero];congr 1;ext x
    --> x : Space
    --> ⊢ pol (1 / (2 * w)) 0 n x * rexp (-(w / 2) * ‖x‖ ^ 2) * (rexp (-(a / 2) * ‖x‖ ^ 2) * f x) = pol (1 / (2 * w)) 0 n x * rexp (-((w + a) / 2) * ‖x‖ ^ 2) * f x
    rw [←mul_assoc,mul_assoc (pol ..),←exp_add];congr 3;/-> ⊢ -(w / 2) * ‖x‖ ^ 2 + -(a / 2) * ‖x‖ ^ 2 = -((w + a) / 2) * ‖x‖ ^ 2 -/ ring
  simp only [e] at o
  --> o : w * (↑N + 3 / 2) * (ip g) g ≤ … + ∑ x ∈ s, w * ↑(N - (x 0 + x 1 + x 2)) / hnm w x * (ip (prim ((w + a) / 2) (1 / (2 * w)) 0 x)) f ^ 2
  have k:=IIn ((1/2:ℝ)•∑d,(pr (D d f) (D d f)-pr (D d g) (D d g)-a•(pr g (D d (mu (· d) g))+pr (D d g) (mu (· d) g)))-(w^2/2)•pr g (mu (‖·‖^2) g)+(w*(N+3/2))•pr g g-(w*(N+3/2)-3/2*a+(w^2-a^2)*25/a)•pr f (mu (ga a) f)+((w^2-a^2)*25/a)•pr f (mu (ga (49/50*a)) f)) fun x=>by
    --> x : Space
    --> ⊢ 0 ≤ ((1 / 2) • ∑ d, (pr ((D d) f) ((D d) f) - pr ((D d) g) ((D d) g) - a • (pr g ((D d) ((mu fun x => x.ofLp d) g)) + pr ((D d) g) ((mu fun x => x.ofLp d) g))) - (w ^ 2 / 2) • pr g ((mu fun x => ‖x‖ ^ 2) g) + (w * (↑N + 3 / 2)) • pr g g - … • pr f ((mu (ga a)) f) + ((w ^ 2 - a ^ 2) * 25 / a) • pr f ((mu (ga (49 / 50 * a))) f)) x
    simp only [Fin.sum_univ_three,SchwartzMap.add_apply,SchwartzMap.sub_apply,SchwartzMap.smul_apply,pra,Dmu (cot _),mua (cot _),mua qt,g,Dmu t,mua t,mua t1,mua t2,dga,dco,smul_eq_mul]
    have e:ga a x=ga (a/2) x^2 := by simp only [ga,←exp_nat_mul];congr 1;push_cast;/-> ⊢ -a * ‖x‖ ^ 2 = 2 * (-(a / 2) * ‖x‖ ^ 2) -/ ring
    have e1:ga a x≤1 := by simp [ga];/-> ⊢ 0 ≤ a * ‖x‖ ^ 2 -/ positivity
    have e2:(a/50*‖x‖^2+1)*ga a x≤ga (49/50*a) x := by
      unfold ga;grw [add_one_le_exp,←exp_add];apply le_of_eq;congr 1;/-> ⊢ a / 50 * ‖x‖ ^ 2 + -a * ‖x‖ ^ 2 = -(49 / 50 * a) * ‖x‖ ^ 2 -/ ring
    have c:0≤(w^2-a^2)*25/a := div_nonneg (by nlinarith) ha.le
    have c2:w^2=a^2+(w^2-a^2)*25/a*a/25 := by field_simp;/-> ⊢ w ^ 2 = a ^ 2 + (w ^ 2 - a ^ 2) -/ ring
    generalize (w^2-a^2)*25/a=q at *
    --> q : ℝ;  c : 0 ≤ q;  c2 : w ^ 2 = a ^ 2 + q * a / 25  ⊢ (long)
    rw [e] at e1 e2 ⊢;rw [nsq] at e2 ⊢;rw [c2]
    --> e1 : ga (a / 2) x ^ 2 ≤ 1
    --> e2 : (a / 50 * (x.ofLp 0 ^ 2 + x.ofLp 1 ^ 2 + x.ofLp 2 ^ 2) + 1) * ga (a / 2) x ^ 2 ≤ ga (49 / 50 * a) x
    --> ⊢ (long)
    linear_combination (q*f x^2)*e2+((D 0 f x^2+D 1 f x^2+D 2 f x^2)/2)*e1
  --> k : 0 ≤ II ((1 / 2) • ∑ d, (pr ((D d) f) ((D d) f) - pr ((D d) g) ((D d) g) - a • (pr g ((D d) ((mu fun x => x.ofLp d) g)) + pr ((D d) g) ((mu fun x => x.ofLp d) g))) - (w ^ 2 / 2) • pr g ((mu fun x => ‖x‖ ^ 2) g) + (w * (↑N + 3 / 2)) • pr g g - (w * (↑N + 3 / 2) - 3 / 2 * a + (w ^ 2 - a ^ 2) * 25 / a) • pr f ((mu (ga a)) f) + ((w ^ 2 - a ^ 2) * 25 / a) • pr f ((mu (ga (49 / 50 * a))) f))
  simp only [map_add,map_sub,map_smul,Fin.sum_univ_three,IIp,ipD _ g,smul_eq_mul] at k
  simp only [TTi,Fin.sum_univ_three] at o ⊢
  --> o : w * (↑N + 3 / 2) * (ip g) g ≤ ((ip ((D 0) g)) ((D 0) g) + (ip ((D 1) g)) ((D 1) g) + (ip ((D 2) g)) ((D 2) g)) / 2 + … + …
  --> ⊢ … ≤ ((ip ((D 0) f)) ((D 0) f) + (ip ((D 1) f)) ((D 1) f) + (ip ((D 2) f)) ((D 2) f)) / 2 + …
  linarith
end Z
end

noncomputable section
namespace Z
open MeasureTheory Real Finset Numerics
set_option maxHeartbeats 1000000
def PSD (n) (M:ℕ→ℕ→ℝ) := ∀y:ℕ→ℝ,0≤∑a∈range n,∑b∈range n,y a*y b*M a b
lemma gsq (s t:Finset ℕ) (L:ℕ→ℕ→ℝ) (y:ℕ→ℝ) : ∑a∈s,∑b∈s,y a*y b*∑l∈t,L l a*L l b=∑l∈t,(∑a∈s,L l a*y a)^2 := by
  simp only [sq,sum_mul_sum];rw [sum_comm (s:=t)];refine sum_congr rfl fun a _=>?_
  --> a : ℕ;  x✝ : a ∈ s
  --> ⊢ ∑ b ∈ s, y a * y b * ∑ l ∈ t, L l a * L l b = ∑ x ∈ t, ∑ j ∈ s, L x a * y a * (L x j * y j)
  rw [sum_comm];simp only [mul_sum];congr! 2;/-> a✝¹ : x✝¹ ∈ s;  a✝ : x✝ ∈ t  ⊢ y a * y x✝¹ * (L x✝ a * L x✝ x✝¹) = L x✝ a * y a * (L x✝ x✝¹ * y x✝¹) -/ ring
lemma ddom {n} {M L E:ℕ→ℕ→ℝ} (h:∀a<n,∑b∈range n,(|E a b|+|E b a|)≤4*E a a) (e:∀a b,E a b=M a b-∑l∈range n,L l a*L l b) : PSD n M := by
  intro y
  --> y : ℕ → ℝ  ⊢ 0 ≤ ∑ a ∈ range n, ∑ b ∈ range n, y a * y b * M a b
  have e' (a b) : M a b=E a b+∑l∈range n,L l a*L l b := by rw [e];/-> ⊢ M a b = M a b - ∑ l ∈ range n, L l a * L l b + ∑ l ∈ range n, L l a * L l b -/ ring
  simp only [e',mul_add,sum_add_distrib,gsq];refine add_nonneg ?_ (by positivity)
  --> ⊢ 0 ≤ ∑ x ∈ range n, ∑ x_1 ∈ range n, y x * y x_1 * E x x_1
  let F (a b):=y a^2*((if a=b then 4*E a a else 0)-(|E a b|+|E b a|))
  have p:0≤∑a∈range n,∑b∈range n,F a b := sum_nonneg fun a k=>by
    --> a : ℕ;  k : a ∈ range n  ⊢ 0 ≤ ∑ b ∈ range n, F a b
    simp only [F,←mul_sum,sum_sub_distrib,sum_ite_eq,if_pos k];/-> ⊢ 0 ≤ y a ^ 2 * (4 * E a a - ∑ x ∈ range n, (|E a x| + |E x a|)) -/ exact mul_nonneg (sq_nonneg _) (sub_nonneg.2 (h a (mem_range.1 k)))
  have q (a b) : F a b+F b a≤4*(y a*y b*E a b)/2+4*(y b*y a*E b a)/2 := by
    have k (e:ℝ) : 0≤|e| *(y a^2+y b^2)+2*y a*y b*e := by nlinarith [mul_nonneg (sub_nonneg.2 (le_abs_self e)) (sq_nonneg (y a-y b)),mul_nonneg (sub_nonneg.2 (neg_le_abs e)) (sq_nonneg (y a+y b))]
    by_cases c:a=b
    --> c : a = b
    · subst c;simp only [F,if_true];/-> k : ∀ (e : ℝ), 0 ≤ |e| * (y a ^ 2 + y a ^ 2) + 2 * y a * y a * e  ⊢ y a ^ 2 * (4 * E a a - (|E a a| + |E a a|)) + y a ^ 2 * (4 * E a a - (|E a a| + |E a a|)) ≤ 4 * (y a * y a * E a a) / 2 + 4 * (y a * y a * E a a) / 2 -/ nlinarith [mul_nonneg (sub_nonneg.2 (le_abs_self (E a a))) (sq_nonneg (y a))]
    --> c : ¬a = b
    simp only [F,if_neg c,if_neg (Ne.symm c)];/-> ⊢ y a ^ 2 * (0 - (|E a b| + |E b a|)) + y b ^ 2 * (0 - (|E b a| + |E a b|)) ≤ … -/ linarith [k (E a b),k (E b a)]
  have:=sum_le_sum (s:=range n) fun a _=>sum_le_sum (s:=range n) fun b _=>q a b
  --> this : ∑ i ∈ range n, ∑ i_1 ∈ range n, (F i i_1 + F i_1 i) ≤ ∑ i ∈ range n, ∑ i_1 ∈ range n, (4 * (y i * y i_1 * E i i_1) / 2 + 4 * (y i_1 * y i * E i_1 i) / 2)
  simp only [sum_add_distrib,←sum_div,←mul_sum] at this
  --> this : ∑ x ∈ range n, ∑ x_1 ∈ range n, F x x_1 + ∑ x ∈ range n, ∑ x_1 ∈ range n, F x_1 x ≤ (4 * ∑ i ∈ range n, ∑ i_1 ∈ range n, y i * y i_1 * E i i_1) / 2 + (4 * ∑ i ∈ range n, ∑ i_1 ∈ range n, y i_1 * y i * E i_1 i) / 2
  linarith [sum_comm (s:=range n) (t:=range n) (f:=F),sum_comm (s:=range n) (t:=range n) (f:=fun a b=>y a*y b*E a b)]
lemma dgs (n) (y d:ℕ→ℝ) : ∑a∈range n,∑b∈range n,y a*y b*(if a=b then d a else 0)=∑a∈range n,d a*y a^2 :=
  sum_congr rfl fun a h=>by simp only [mul_ite,mul_zero,sum_ite_eq,if_pos h];ring
def lc (n) (c:ℕ→ℝ) (v:ℕ→SS) := ∑i∈range n,c i•v i
lemma lcl (n c v f) : ip (lc n c v) f=∑i∈range n,c i*ip (v i) f := by simp [lc]
lemma lcr (n c v f) : ip f (lc n c v)=∑i∈range n,c i*ip f (v i) := by simp [lc]
lemma lcm' (H:SS→L[ℝ]SS) (n c v) : H (lc n c v)=lc n c fun i=>H (v i) := by simp [lc]
lemma lcc (n m c v) (d:ℕ→ℕ→ℝ) : lc n c (fun l=>lc m (d l) v)=lc m (fun i=>∑l∈range n,c l*d l i) v := by
  simp only [lc,smul_sum,sum_smul,mul_smul];/-> ⊢ ∑ i ∈ range n, ∑ x ∈ range m, c i • d i x • v x = ∑ x ∈ range m, ∑ x_1 ∈ range n, c x_1 • d x_1 x • v x -/ exact sum_comm
lemma sc {n} {f g:ℕ→ℝ} (h:∀i<n,f i=g i) : ∑i∈range n,f i=∑i∈range n,g i := sum_congr rfl fun i k=>h i (mem_range.1 k)
lemma sl {n} {f g:ℕ→ℝ} (h:∀i<n,f i≤g i) : ∑i∈range n,f i≤∑i∈range n,g i := sum_le_sum fun i k=>h i (mem_range.1 k)
lemma bess (B:LinearMap.BilinForm ℝ SS) (s:∀f g,B f g=B g f) (p:∀f,0≤B f f) {n c} (hc:0<c) (v:ℕ→SS) (h:PSD n fun a b=>(if a=b then c else 0)-B (v a) (v b)) (f) : ∑a∈range n,B (v a) f^2≤c*B f f := by
  have h1:=h fun a=>B (v a) f
  --> h1 : 0 ≤ ∑ a ∈ range n, ∑ b ∈ range n, (B (v a)) f * (B (v b)) f * (fun a b => (if a = b then c else 0) - (B (v a)) (v b)) a b
  simp only [mul_sub,sum_sub_distrib,dgs,←mul_sum] at h1
  --> h1 : 0 ≤ c * ∑ i ∈ range n, (B (v i)) f ^ 2 - ∑ x ∈ range n, ∑ x_1 ∈ range n, (B (v x)) f * (B (v x_1)) f * (B (v x)) (v x_1)
  let g:=lc n (fun a=>B (v a) f) v
  have a:B g f=∑a∈range n,B (v a) f^2 := by simp [g,lc,sq]
  have b:B g g=∑a∈range n,∑b∈range n,B (v a) f*B (v b) f*B (v a) (v b) := by
    simp [g,lc,mul_sum];refine sc fun a _=>sc fun b _=>?_;rw [s (v a) (v b)];/-> a : ℕ;  x✝¹ : a < n;  b : ℕ;  x✝ : b < n  ⊢ (B (v a)) f * ((B (v b)) f * (B (v b)) (v a)) = (B (v a)) f * (B (v b)) f * (B (v b)) (v a) -/ ring
  have:=p (c•f-g);simp only [map_sub,map_smul,LinearMap.sub_apply,LinearMap.smul_apply,smul_eq_mul,s f g] at this
  --> this : 0 ≤ c * (c * (B f) f - (B g) f) - (c * (B g) f - (B g) g)
  rw [←a,←b] at h1;rw [←a];/-> h1 : 0 ≤ c * (B g) f - (B g) g  ⊢ (B g) f ≤ c * (B f) f -/ exact le_of_mul_le_mul_left (by linarith) hc
lemma temple (O:SS→L[ℝ]SS) (os:∀f g,ip f (O g)=ip (O f) g) (φ:ℕ→SS) {N nb r:ℕ} (le:nb≤N) {wt wo:ℕ→ℝ} (S H G Y Ph Dm SY sm PH M U Cm W GU GW Gr:ℕ→ℕ→ℝ)
  (hS:∀i<N,∀j<N,S i j=ip (φ i) (φ j)) (hH:∀i<nb,∀j<N,H i j=ip (O (φ i)) (φ j)) (hG:∀i<nb,∀j<nb,G i j=ip (O (φ i)) (O (φ j)))
  (e:(∀j i,SY j i=∑l∈range N,Y j l*S i l)∧(∀a j,sm a j=∑l∈range nb,Ph a l*SY j l)∧(∀a i,PH a i=∑l∈range nb,Ph a l*H i l)∧(∀a b,M a b=∑l∈range nb,Ph a l*PH b l+∑j∈range r,wt j*(sm a j*sm b j))∧(∀a i,U a i=∑l∈range r,Dm a l*Ph l i)∧(∀a j,Cm a j=(∑l∈range r,Dm a l*sm l j)*wt j+Dm a (r+j))∧(∀a i,W a i=∑l∈range r,Cm a l*Y l i)∧(∀a i,GU a i=∑l∈range nb,U a l*G i l+∑l∈range N,W a l*H i l)∧(∀a i,GW a i=∑l∈range nb,U a l*H l i+∑l∈range N,W a l*S i l)∧∀a b,Gr a b=∑l∈range nb,U a l*GU b l+∑l∈range N,W a l*GW b l)
  (p1:PSD r fun a b=>(if a=b then 1 else 0)-M a b)
  (p2:PSD (r+r) fun k l=>(if k=l then if k<r then 1 else wo (k-r)-wt (k-r) else 0)+∑a∈range r,Dm a k*Dm a l)
  (p:∀f,0 ≤ ip f (O f)+∑j∈range r,wt j*ip (lc N (Y j) φ) f^2) :
  ∃v:ℕ→SS,(∀a b,Gr a b=ip (v a) (v b))∧∀f,0 ≤ ip f (O f)+∑j∈range r,wo j*ip (lc N (Y j) φ) f^2+∑a∈range r,ip (v a) f^2 := by
  obtain ⟨e1,e2,e3,e4,e5,e6,e7,e8,e9,e0⟩:=e
  --> e1 : ∀ (j i : ℕ), SY j i = ∑ l ∈ range N, Y j l * S i l
  --> e2 : ∀ (a j : ℕ), sm a j = ∑ l ∈ range nb, Ph a l * SY j l
  --> e3 : ∀ (a i : ℕ), PH a i = ∑ l ∈ range nb, Ph a l * H i l
  --> e4 : ∀ (a b : ℕ), M a b = ∑ l ∈ range nb, Ph a l * PH b l + ∑ j ∈ range r, wt j * (sm a j * sm b j)
  --> e5 : ∀ (a i : ℕ), U a i = ∑ l ∈ range r, Dm a l * Ph l i
  --> e6 : ∀ (a j : ℕ), Cm a j = (∑ l ∈ range r, Dm a l * sm l j) * wt j + Dm a (r + j)
  --> e7 : ∀ (a i : ℕ), W a i = ∑ l ∈ range r, Cm a l * Y l i
  --> e8 : ∀ (a i : ℕ), GU a i = ∑ l ∈ range nb, U a l * G i l + ∑ l ∈ range N, W a l * H i l
  --> e9 : ∀ (a i : ℕ), GW a i = ∑ l ∈ range nb, U a l * H l i + ∑ l ∈ range N, W a l * S i l
  --> e0 : ∀ (a b : ℕ), Gr a b = ∑ l ∈ range nb, U a l * GU b l + ∑ l ∈ range N, W a l * GW b l
  let χ (j):=lc N (Y j) φ;let Φ (a):=lc nb (Ph a) φ
  let v (a):=lc nb (U a) (fun i=>O (φ i))+lc N (W a) φ
  have vr (f a) : ip f (v a)=∑l∈range nb,U a l*ip f (O (φ l))+∑l∈range N,W a l*ip f (φ l) := by simp only [v,map_add,lcr]
  refine ⟨v,fun a b=>?_,fun f=>?_⟩
  --> a b : ℕ  ⊢ Gr a b = (ip (v a)) (v b)
  · rw [e0,ips,vr];congr 1 <;> refine sc fun i h=>?_ <;> rw [ips,vr]
    --> i : ℕ;  h : i < nb
    --> ⊢ U a i * GU b i = U a i * (∑ l ∈ range nb, U b l * (ip (O (φ i))) (O (φ l)) + ∑ l ∈ range N, W b l * (ip (O (φ i))) (φ l))
    · rw [e8];congr 2 <;> refine sc fun j k=>?_;rw [hG i h j k];/-> j : ℕ;  k : j < N  ⊢ W b j * H i j = W b j * (ip (O (φ i))) (φ j) -/ rw [hH i h j k]
    --> i : ℕ;  h : i < N
    --> ⊢ W a i * GW b i = W a i * (∑ l ∈ range nb, U b l * (ip (φ i)) (O (φ l)) + ∑ l ∈ range N, W b l * (ip (φ i)) (φ l))
    · rw [e9];congr 2 <;> refine sc fun j k=>?_;rw [hH j k i h,ips];/-> j : ℕ;  k : j < N  ⊢ W b j * S i j = W b j * (ip (φ i)) (φ j) -/ rw [hS i h j k]
  --> f : SS
  have s (a j) : sm a j=ip (χ j) (Φ a) := by
    rw [e2,lcr];refine sc fun i h=>?_;rw [e1,lcl];congr 1;/-> i : ℕ;  h : i < nb  ⊢ ∑ l ∈ range N, Y j l * S i l = ∑ i_1 ∈ range N, Y j i_1 * (ip (φ i_1)) (φ i) -/ exact sc fun l k=>by rw [hS i (by omega) l k,ips]
  let B:LinearMap.BilinForm ℝ SS:=ip.compl₂ O.toLinearMap+∑j∈range r,wt j•(ip (χ j)).smulRight (ip (χ j))
  have Ba (f g) : B f g=ip f (O g)+∑j∈range r,wt j*(ip (χ j) f*ip (χ j) g) := by simp [B]
  have m (a b) : M a b=B (Φ a) (Φ b) := by
    simp only [e4,Ba,s];congr 1;rw [lcl];refine sc fun i h=>?_;rw [e3,os,lcr];congr 1;/-> i : ℕ;  h : i < nb  ⊢ ∑ l ∈ range nb, Ph b l * H i l = ∑ i_1 ∈ range nb, Ph b i_1 * (ip (O (φ i))) (φ i_1) -/ exact sc fun l k=>by rw [hH i h l (by omega)]
  have b:=bess B (fun f g=>by rw [Ba,Ba,os,ips g];simp only [mul_comm]) (fun f=>by simp only [Ba,←sq];exact p f) one_pos Φ (by simpa only [m] using p1) f
  --> b : ∑ a ∈ range r, (B (Φ a)) f ^ 2 ≤ 1 * (B f) f
  have c:=p2 fun k=>if k<r then B (Φ k) f else ip (χ (k-r)) f
  --> c : 0 ≤ ∑ a ∈ range (r + r), ∑ b ∈ range (r + r), ((if a < r then (B (Φ a)) f else (ip (χ (a - r))) f) * if b < r then (B (Φ b)) f else (ip (χ (b - r))) f) * (fun k l => (if k = l then if k < r then 1 else wo (k - r) - wt (k - r) else 0) + ∑ a ∈ range r, Dm a k * Dm a l) a b
  simp only [mul_add,sum_add_distrib,dgs,gsq] at c
  --> c : 0 ≤ ∑ a ∈ range (r + r), (if a < r then 1 else wo (a - r) - wt (a - r)) * … ^ 2 + ∑ l ∈ range r, (∑ a ∈ range (r + r), Dm l a * if a < r then (B (Φ a)) f else (ip (χ (a - r))) f) ^ 2
  simp +contextual only [sum_range_add,Nat.not_lt.2 (Nat.le_add_right r _),if_false,Nat.add_sub_cancel_left] at c
  --> c : 0 ≤ ∑ a ∈ range r, … + ∑ x ∈ range r, (wo x - wt x) * (ip (χ x)) f ^ 2 + ∑ x ∈ range r, ((∑ a ∈ range r, Dm x a * …) + ∑ x_1 ∈ range r, Dm x (r + x_1) * (ip (χ x_1)) f) ^ 2
  simp +contextual only [←mem_range,if_true,sub_mul,sum_sub_distrib] at c
  --> c : 0 ≤ ∑ x ∈ range r, 1 * (B (Φ x)) f ^ 2 + (∑ x ∈ range r, wo x * (ip (χ x)) f ^ 2 - ∑ x ∈ range r, wt x * (ip (χ x)) f ^ 2) + ∑ x ∈ range r, (∑ x_1 ∈ range r, Dm x x_1 * (B (Φ x_1)) f + …) ^ 2
  have k (a) : ∑l∈range r,Dm a l*B (Φ l) f+∑j∈range r,Dm a (r+j)*ip (χ j) f=ip (v a) f := by
    have:v a=O (lc r (Dm a) Φ)+lc r (Cm a) χ := by simp only [Φ,χ,lcc,←e5,←e7];/-> ⊢ v a = O (lc nb (fun i => U a i) φ) + lc N (fun i => W a i) φ -/ rw [lcm']
    rw [this,map_add,LinearMap.add_apply,←os,lcl,lcl]
    --> ⊢ … = ∑ i ∈ range r, Dm a i * (ip (Φ i)) (O f) + ∑ i ∈ range r, Cm a i * (ip (χ i)) f
    simp only [Ba,e6,s,mul_add,add_mul,sum_add_distrib,mul_sum,sum_mul,add_assoc];congr 2;rw [sum_comm];congr! 2;/-> a✝¹ : x✝¹ ∈ range r;  a✝ : x✝ ∈ range r  ⊢ Dm a x✝ * (wt x✝¹ * ((ip (χ x✝¹)) (Φ x✝) * (ip (χ x✝¹)) f)) = Dm a x✝ * (ip (χ x✝¹)) (Φ x✝) * wt x✝¹ * (ip (χ x✝¹)) f -/ ring
  simp only [k] at c;rw [Ba f f] at b;simp only [←sq,one_mul,χ] at b c;/-> b : ∑ a ∈ range r, (B (Φ a)) f ^ 2 ≤ (ip f) (O f) + ∑ x ∈ range r, wt x * (ip (lc N (Y x) φ)) f ^ 2;  c : 0 ≤ ∑ x ∈ range r, (B (Φ x)) f ^ 2 + (∑ x ∈ range r, wo x * (ip (lc N (Y x) φ)) f ^ 2 - ∑ x ∈ range r, wt x * (ip (lc N (Y x) φ)) f ^ 2) + ∑ x ∈ range r, (ip (v x)) f ^ 2 -/ linarith
lemma R0o (j v) (h:j%2=1) : R0 j 0 v=0 := by
  induction j using Nat.strong_induction_on with | _ j ih
  rcases j with _|_|j
  · omega
  · simp [R0s]
  rw [R0s];simp [ih j (by omega) (by omega)]
lemma Ro (i j u v t) (h:(i+j)%2=1) : R i j 0 0 u v t=0 := by
  induction i using Nat.strong_induction_on generalizing j with | _ i ih
  --> ih : ∀ m < i, ∀ (j : ℕ), (m + j) % 2 = 1 → R m j 0 0 u v t = 0
  rcases i with _|i
  --> ih : ∀ m < 0, ∀ (j : ℕ), (m + j) % 2 = 1 → R m j 0 0 u v t = 0;  h : (0 + j) % 2 = 1
  --> ⊢ R 0 j 0 0 u v t = 0
  · rw [Rz,R0o _ _ (by omega)]
  --> ih : ∀ m < i + 1, ∀ (j : ℕ), (m + j) % 2 = 1 → R m j 0 0 u v t = 0;  h : (i + 1 + j) % 2 = 1
  --> ⊢ R (i + 1) j 0 0 u v t = 0
  have a:i*u*R (i-1) j 0 0 u v t=0 := by by_cases k:i=0;simp [k];/-> k : ¬i = 0 -/ rw [ih _ (by omega) _ (by omega),mul_zero]
  have b:j*t*R i (j-1) 0 0 u v t=0 := by by_cases k:j=0;simp [k];/-> k : ¬j = 0 -/ rw [ih _ (by omega) _ (by omega),mul_zero]
  rw [Rs,a,b];/-> ⊢ 0 * R i j 0 0 u v t + 0 + 0 = 0 -/ simp
lemma RR0 (n m P A B s t h) : (if n+m=0 then 1 else RR n m P A B s t h)=RR n m P A B s t h := by
  split_ifs with k <;> simp_all [RR,Rz,R0z]
lemma RR1 (n m P A B s t h) : (if n+m=1 then P-(if n=1 then A else B) else RR n m P A B s t h)=RR n m P A B s t h := by
  rw [ite_eq_right_iff,Nat.add_eq_one_iff];/-> ⊢ n = 0 ∧ m = 1 ∨ n = 1 ∧ m = 0 → (P - if n = 1 then A else B) = RR n m P A B s t h -/ rintro (⟨rfl,rfl⟩|⟨rfl,rfl⟩) <;> simp [RR,Rz,R0z,Rs,R0s]
lemma int4 (p X W E:ℝ) (hp:0<p) (a b c d s t n m) : ∫x,pol s !₂[a,0,b] n x*pol t !₂[c,0,d] m x*exp (-(p*‖x‖^2-2*(X*x 0+W*x 2)+E))=π*√π*(1/p)*√(1/p)*exp ((X*X+W*W)*(1/p)-E)*RR (n 0) (m 0) (X*(1/p)) a c s t (1/p/2)*RR (n 1) (m 1) 0 0 0 s t (1/p/2)*RR (n 2) (m 2) (W*(1/p)) b d s t (1/p/2) := by
  have e (x:Space) : -(p*‖x‖^2-2*(X*x 0+W*x 2)+E)= -p*‖x-!₂[X*(1/p),0,W*(1/p)]‖^2+((X*X+W*W)*(1/p)-E) := by simp [nsq];field_simp;/-> ⊢ p * (-E + (2 * (X * x.ofLp 0 + W * x.ofLp 2) - p * (x.ofLp 0 ^ 2 + x.ofLp 1 ^ 2 + x.ofLp 2 ^ 2))) = -((x.ofLp 0 * p - X) ^ 2 + p ^ 2 * x.ofLp 1 ^ 2 + (x.ofLp 2 * p - W) ^ 2) + (X ^ 2 + W ^ 2 - E * p) -/ ring
  simp only [e,exp_add,←mul_assoc,integral_mul_const,int3 hp,Fin.prod_univ_three,nn];simp [sqrt_div pi_pos.le];/-> ⊢ π / p * (√π / √p) * RR (n 0) (m 0) (X * p⁻¹) a c s t (p⁻¹ / 2) * RR (n 1) (m 1) 0 0 0 s t (p⁻¹ / 2) * RR (n 2) (m 2) (W * p⁻¹) b d s t (p⁻¹ / 2) * rexp ((X * X + W * W) * p⁻¹ - E) = π * √π * p⁻¹ * (√p)⁻¹ * rexp ((X * X + W * W) * p⁻¹ - E) * RR (n 0) (m 0) (X * p⁻¹) a c s t (p⁻¹ / 2) * RR (n 1) (m 1) 0 0 0 s t (p⁻¹ / 2) * RR (n 2) (m 2) (W * p⁻¹) b d s t (p⁻¹ / 2) -/ ring
lemma tris (n) : tri (n+1)=tri n+(n+1) := by unfold tri;rw [show (n+1)*(n+1+1)=n*(n+1)+2*(n+1) by ring];omega
lemma tsum' (n) (f:ℕ→ℝ) : ∑u∈range (tri n),f u=∑i∈range n,∑j∈range (i+1),f (tri i+j) := by
  induction n with
  | zero => rfl
  | succ n ih => rw [tris,sum_range_add,ih,sum_range_succ (fun i=>∑j∈range (i+1),f (tri i+j))]
lemma symsum (n) (f:ℕ→ℕ→ℝ) (h:∀i j,f i j=f j i) : ∑i∈range n,∑j∈range n,f i j=∑i∈range n,(2*∑j∈range i,f i j+f i i) := by
  induction n with
  | zero => rfl
  | succ n ih => simp only [sum_range_succ];rw [sum_add_distrib,ih];simp only [h n];ring
lemma iz (a b:ℝ) [Decidable (a=0)] : (if a=0 then 0 else a*b)=a*b := by split_ifs <;> simp [*]
lemma i1 {p:Prop} [Decidable p] : (if p then 1 else 0)=(1:ℕ)↔p := by simp
def cen (g c:ℕ) : Space := !₂[cx g c,0,cz g c]
def bas (g e i:ℕ) := prim (sha (min g 2) (ps (min g 2) i)) (1/(2*shw (min g 2) (ps (min g 2) i))) (cen g (shc (min g 2) (ps (min g 2) i))) fun d=>dg (min g 2) i e d
def trm (g t:ℕ) (x:Space) := tc g t*exp (-ta g t*‖x-cen g (tix g t/10)‖^2)
def OO (g:ℕ) : SS→L[ℝ]SS := (jk g/jS g)•TT+∑t∈range (ntm g),mu (trm g t)
def chi (g j) := lc (npr (min g 2)) (Yd (min g 2) j) (bas g 3)
variable [HF]
lemma syl {i j} (a:i<250) (b:j<250) : (tr1 (sy i j)=i∧tr2 (sy i j)=j)∨(tr1 (sy i j)=j∧tr2 (sy i j)=i) := by
  unfold sy;split_ifs;exact .inl (fTri i a j (by omega));/-> h✝ : ¬j ≤ i  ⊢ tr1 (tri j + i) = i ∧ tr2 (tri j + i) = j ∨ tr1 (tri j + i) = j ∧ tr2 (tri j + i) = i -/ exact .inr (fTri j b i (by omega))
lemma trb (n) (h:n≤250) (u) (k:u<tri n) : tr1 u<n∧tr2 u<n := by
  induction n with
  --> h : 0 ≤ 250;  k : u < tri 0  ⊢ tr1 u < 0 ∧ tr2 u < 0
  | zero => simp [tri] at k
  | succ n ih =>
    --> ih : n ≤ 250 → u < tri n → tr1 u < n ∧ tr2 u < n;  h : n + 1 ≤ 250;  k : u < tri (n + 1)
    --> ⊢ tr1 u < n + 1 ∧ tr2 u < n + 1
    rw [tris] at k
    --> k : u < tri n + (n + 1)
    by_cases c:u<tri n
    --> c : u < tri n
    · have:=ih (by omega) c;/-> this : tr1 u < n ∧ tr2 u < n -/ omega
    --> c : ¬u < tri n
    have:=fTri n h (u-tri n) (by omega);rw [Nat.add_sub_cancel' (by omega)] at this;/-> this : tr1 u = n ∧ tr2 u = u - tri n -/ omega
lemma tap {g t} (h:0<jS g) (k:t≤ntm g) : 0≤ta g t := by
  unfold ta;split_ifs <;> try rfl
  --> h✝¹ : ¬t = ntm g;  h✝ : ¬t = 0  ⊢ 0 ≤ va (tix g t) / jS g
  exact (div_pos (fV _ (by unfold tix ntm at *;split_ifs at * <;> omega)).2 h).le
lemma trt {g t} (h:0<jS g) (k:t≤ntm g) : TG (trm g t) := (Function.HasTemperateGrowth.const _).mul (gtg (tap h k) _)
end Z
end

noncomputable section
namespace Z
open MeasureTheory Real Finset Numerics
set_option maxHeartbeats 1000000
variable [HF]
def QQ (g i j d e t u:ℕ) := ∫x,trm g t x*trm g u x*(bas g d i x*bas g e j x)
lemma mats (g) (hS:0<jS g) (J:ℕ→ℕ→ℕ→ℕ→ℕ→ℕ→ℝ) (i j) (hJ:∀d e lo cnt,lo+cnt≤tri (ntm g+1)→J i j d e lo cnt=∑u∈range cnt,(if tr2 (lo+u)<tr1 (lo+u)∧tr1 (lo+u)<ntm g then 2 else 1)*QQ g i j d e (tr1 (lo+u)) (tr2 (lo+u))) (d e) :
  J i j d e (tri (ntm g)+ntm g) 1=ip (bas g d i) (bas g e j) ∧ J i j d e (tri (ntm g)) (ntm g)=ip ((∑t∈range (ntm g),mu (trm g t)) (bas g d i)) (bas g e j) ∧ J i j d e 0 (tri (ntm g))=ip ((∑t∈range (ntm g),mu (trm g t)) (bas g d i)) ((∑t∈range (ntm g),mu (trm g t)) (bas g e j)) := by
  have n:ntm g<250:=by unfold ntm;/-> ⊢ (if g = 0 then 11 else if g = 1 then 10 else 30) < 250 -/ split_ifs <;> omega
  have o (x) : trm g (ntm g) x=1 := by simp [trm,tc,ta]
  refine ⟨?_,?_,?_⟩ <;> rw [hJ _ _ _ _ (by rw [tris];omega)]
  --> ⊢ ∑ u ∈ range 1, (if tr2 (tri (ntm g) + ntm g + u) < tr1 (tri (ntm g) + ntm g + u) ∧ tr1 (tri (ntm g) + ntm g + u) < ntm g then 2 else 1) * QQ g i j d e (tr1 (tri (ntm g) + ntm g + u)) (tr2 (tri (ntm g) + ntm g + u)) = (ip (bas g d i)) (bas g e j)
  · simp [fTri _ n _ (Nat.lt_succ_self _),QQ,o,ipa]
  --> ⊢ ∑ u ∈ range (ntm g), (if tr2 (tri (ntm g) + u) < tr1 (tri (ntm g) + u) ∧ tr1 (tri (ntm g) + u) < ntm g then 2 else 1) * QQ g i j d e (tr1 (tri (ntm g) + u)) (tr2 (tri (ntm g) + u)) = …
  · simp only [ContinuousLinearMap.sum_apply,map_sum,LinearMap.sum_apply];refine sc fun t h=>?_
    --> t : ℕ;  h : t < ntm g
    --> ⊢ (if tr2 (tri (ntm g) + t) < tr1 (tri (ntm g) + t) ∧ tr1 (tri (ntm g) + t) < ntm g then 2 else 1) * QQ g i j d e (tr1 (tri (ntm g) + t)) (tr2 (tri (ntm g) + t)) = (ip ((mu (trm g t)) (bas g d i))) (bas g e j)
    simp [fTri _ n t (by omega),QQ,o,ipa,mua (trt hS h.le),mul_assoc]
  --> ⊢ ∑ u ∈ range (tri (ntm g)), (if tr2 (0 + u) < tr1 (0 + u) ∧ tr1 (0 + u) < ntm g then 2 else 1) * QQ g i j d e (tr1 (0 + u)) (tr2 (0 + u)) = …
  trans ∑t∈range (ntm g),∑u∈range (ntm g),QQ g i j d e t u
  --> ⊢ … = ∑ t ∈ range (ntm g), ∑ u ∈ range (ntm g), QQ g i j d e t u
  · rw [tsum',symsum _ _ (by simp [QQ,mul_comm])];refine sc fun t h=>?_
    --> t : ℕ;  h : t < ntm g
    --> ⊢ ∑ j_1 ∈ range (t + 1), (if tr2 (0 + (tri t + j_1)) < tr1 (0 + (tri t + j_1)) ∧ tr1 (0 + (tri t + j_1)) < ntm g then 2 else 1) * QQ g i j d e (tr1 (0 + (tri t + j_1))) (tr2 (0 + (tri t + j_1))) = 2 * ∑ j_1 ∈ range t, QQ g i j d e t j_1 + QQ g i j d e t t
    rw [sum_range_succ,mul_sum];congr 1
    --> ⊢ ∑ x ∈ range t, (if tr2 (0 + (tri t + x)) < tr1 (0 + (tri t + x)) ∧ tr1 (0 + (tri t + x)) < ntm g then 2 else 1) * QQ g i j d e (tr1 (0 + (tri t + x))) (tr2 (0 + (tri t + x))) = ∑ i_1 ∈ range t, 2 * QQ g i j d e t i_1
    · exact sc fun u k=>by simp [fTri t (by omega) u (by omega),h,k]
    --> ⊢ (if tr2 (0 + (tri t + t)) < tr1 (0 + (tri t + t)) ∧ tr1 (0 + (tri t + t)) < ntm g then 2 else 1) * QQ g i j d e (tr1 (0 + (tri t + t))) (tr2 (0 + (tri t + t))) = QQ g i j d e t t
    simp [fTri t (by omega) t (by omega)]
  --> ⊢ ∑ t ∈ range (ntm g), ∑ u ∈ range (ntm g), QQ g i j d e t u = …
  simp only [ContinuousLinearMap.sum_apply,map_sum,LinearMap.sum_apply];refine sc fun t h=>sc fun u k=>?_
  --> t : ℕ;  h : t < ntm g;  u : ℕ;  k : u < ntm g
  --> ⊢ QQ g i j d e t u = (ip ((mu (trm g u)) (bas g d i))) ((mu (trm g t)) (bas g e j))
  simp only [QQ,ipa,mua (trt hS h.le),mua (trt hS k.le)];congr 1;ext;/-> x✝ : Space  ⊢ trm g t x✝ * trm g u x✝ * ((bas g d i) x✝ * (bas g e j) x✝) = trm g u x✝ * (bas g d i) x✝ * (trm g t x✝ * (bas g e j) x✝) -/ ring
lemma scrR {n m:ℕ} {x p A B s t:ℝ} (a:n≤1) (b:m≤1) (c:1≤10*p) (d:|x|≤40*p) (e:|A|≤40) (f:|B|≤40) : |RR n m (x*(1/p)) A B s t (1/p/2)|≤10000 := by
  have p0:0<p := by linarith
  have h:|x*(1/p)|≤40 := by rwa [mul_one_div,abs_div,abs_of_pos p0,div_le_iff₀ p0]
  have k:|1/p/2|≤5 := by rw [abs_of_pos (by positivity)];have:=(div_le_iff₀ p0).2 c;/-> this : 1 / p ≤ 10  ⊢ 1 / p / 2 ≤ 5 -/ linarith
  generalize x*(1/p)=P at *;generalize 1/p/2=H at *
  --> P : ℝ;  h : |P| ≤ 40;  H : ℝ;  k : |H| ≤ 5  ⊢ |RR n m P A B s t H| ≤ 10000
  have u:|P-A|≤80 := by linarith [abs_sub P A]
  have v:|P-B|≤80 := by linarith [abs_sub P B]
  have w:|(P-A)*(P-B)|≤80*80 := by rw [abs_mul];/-> ⊢ |P - A| * |P - B| ≤ 80 * 80 -/ gcongr
  have:=abs_add_le ((P-A)*(P-B)) H
  --> this : |(P - A) * (P - B) + H| ≤ |(P - A) * (P - B)| + |H|
  interval_cases n <;> interval_cases m <;> simp [RR,Numerics.R,R0] <;> linarith
lemma scrT {w p e a b c:ℝ} (W:|w|≤110000000000) (P:1≤10*p) (A:|a|≤10000) (B:|b|≤10000) (C:|c|≤10000) [Decidable (e< -120)] : |w*(1/p)*√(1/p)*exp e*a*b*c-(if e< -120 then 0 else w*(1/p)*√(1/p)*exp e)*a*b*c|≤1/10^27 := by
  split_ifs with h;swap;/-> h : ¬e < -120  ⊢ |w * (1 / p) * √(1 / p) * rexp e * a * b * c - w * (1 / p) * √(1 / p) * rexp e * a * b * c| ≤ 1 / 10 ^ 27 -/ simp
  --> h : e < -120  ⊢ |w * (1 / p) * √(1 / p) * rexp e * a * b * c - 0 * a * b * c| ≤ 1 / 10 ^ 27
  have p0:0<p := by linarith
  have k:=(div_le_iff₀ p0).2 P
  --> k : 1 / p ≤ 10
  have k1:|1/p|≤10 := by rwa [abs_of_pos (by positivity)]
  have k2:|√(1/p)|≤10 := by rw [abs_of_pos (by positivity)];/-> ⊢ √(1 / p) ≤ 10 -/ exact Real.sqrt_le_iff.2 ⟨by norm_num,by linarith⟩
  have k3:|exp e|≤(0.368:ℝ)^120 := by
    rw [abs_of_pos (exp_pos _)];trans exp (-1)^120
    --> ⊢ rexp e ≤ rexp (-1) ^ 120
    · rw [←Real.exp_nat_mul];/-> ⊢ rexp e ≤ rexp (↑120 * -1) -/ exact exp_le_exp.2 (by push_cast;/-> ⊢ e ≤ 120 * -1 -/ linarith)
    --> ⊢ rexp (-1) ^ 120 ≤ 0.368 ^ 120
    exact pow_le_pow_left₀ (exp_pos _).le (by linarith [Real.exp_neg_one_lt_d9]) _
  simp only [zero_mul,sub_zero,abs_mul]
  --> ⊢ |w| * |1 / p| * |√(1 / p)| * |rexp e| * |a| * |b| * |c| ≤ 1 / 10 ^ 27
  trans 110000000000*10*10*(0.368:ℝ)^120*10000*10000*10000;gcongr;/-> ⊢ 110000000000 * 10 * 10 * 0.368 ^ 120 * 10000 * 10000 * 10000 ≤ 1 / 10 ^ 27 -/ norm_num
lemma scrS {f g:ℕ→ℝ} (h:∀u<465,|f u-g u|≤1/10^27) : |∑u∈range 465,f u-∑u∈range 465,g u|≤1/10^24 := by
  rw [←sum_sub_distrib];refine (abs_sum_le_sum_abs _ _).trans ((sum_le_sum fun u k=>h u (mem_range.1 k)).trans ?_);/-> ⊢ ∑ i ∈ range 465, 1 / 10 ^ 27 ≤ 1 / 10 ^ 24 -/ norm_num
lemma scrQ (n) (U w:ℕ→ℝ) (G F:ℕ→ℕ→ℝ) (h:∀i<n,∀j<n,|G i j-F i j|≤1/10^24) : ∑i∈range n,U i*(∑j∈range n,U j*G i j+w i)≤∑i∈range n,U i*(∑j∈range n,U j*F i j+w i)+(∑i∈range n,|U i|)^2*(1/10^24) := by
  rw [sq,sum_mul_sum,sum_mul,←sum_add_distrib];refine sum_le_sum fun i a=>?_
  --> i : ℕ;  a : i ∈ range n  ⊢ … ≤ … + (∑ j ∈ range n, |U i| * |U j|) * (1 / 10 ^ 24)
  rw [mul_add,mul_add,add_right_comm,add_le_add_iff_right,mul_sum,mul_sum,sum_mul,←sum_add_distrib];refine sum_le_sum fun j b=>?_
  --> j : ℕ;  b : j ∈ range n  ⊢ U i * (U j * G i j) ≤ U i * (U j * F i j) + |U i| * |U j| * (1 / 10 ^ 24)
  have k:|U i*U j*(G i j-F i j)|≤|U i| * |U j| *(1/10^24) := by rw [abs_mul,abs_mul];gcongr;/-> ⊢ |G i j - F i j| ≤ 1 / 10 ^ 24 -/ exact h i (mem_range.1 a) j (mem_range.1 b)
  linarith [(abs_le.1 k).2]
lemma iz3 (a b c d:ℝ) [Decidable (a=0)] : (if a=0 then 0 else a*b*c*d)=a*b*c*d := by split_ifs <;> simp [*]
lemma jobs (g) (hS:0<jS g) (h:job g=1) (p:∀f,0 ≤ ip f (OO g f)+∑j∈range (nro (min g 2)),wtf g j*ip (chi g j) f^2) :
  ∃v:ℕ→SS,(g<2→PSD (nro (min g 2)) fun a b=>(if a=b then jt g else 0)-ip (v a) (v b))∧(2≤g→∑a∈range (nro (min g 2)),ip (v a) (v a)≤jt g)∧∀f,0 ≤ ip f (OO g f)+∑j∈range (nro (min g 2)),wo g j*ip (chi g j) f^2+∑a∈range (nro (min g 2)),ip (v a) f^2 := by
  unfold job at h
  extract_lets -merge K N nb r nt nu ns Ta Tx Tz Te Pa Px Pz Pe Tw Ip Ex Gt Gs J kf S0 S H0 H G0 G wt Y Ph Dm SY sm PH M U Cm W GU GW Gr JD LL EA EB EC Gz Jz Gy GV at h
  --> K N nb r nt nu ns : ℕ;  Ta Tx Tz Te Pa Px Pz Pe Tw : ℕ → ℝ;  Ip Ex Gt Gs : ℕ → ℕ → ℝ
  --> J : ℕ → ℕ → ℕ → ℕ → ℕ → ℕ → ℝ;  kf : ℕ → ℝ;  S0 S H0 H G0 G : ℕ → ℕ → ℝ;  wt : ℕ → ℝ
  --> Y Ph Dm SY sm PH M U Cm W GU GW Gr JD : ℕ → ℕ → ℝ;  LL : ℕ → ℕ → ℕ → ℝ;  EA EB EC Gz : ℕ → ℕ → ℝ
  --> Jz : ℕ → ℕ → ℕ → ℕ → ℕ → ℕ → ℝ;  Gy GV : ℕ → ℕ → ℝ
  obtain ⟨h1,h2,h3,h4⟩:=i1.1 h;clear h
  --> h1 : ∀ a < r, ∑ b ∈ range r, (|EA a b| + |EA b a|) ≤ 4 * EA a a
  --> h2 : ∀ a < r + r, ∑ b ∈ range (r + r), (|EB a b| + |EB b a|) ≤ 4 * EB a a
  --> h3 : 2 ≤ g ∨ ∀ a < r, ∑ b ∈ range r, (|EC a b| + |EC b a|) ≤ 4 * EC a a
  obtain ⟨le,b1,b2⟩:=fBas K (by omega)
  --> le : nba K ≤ npr K;  b1 : ∀ i < npr K, ps K i < 250 ∧ 0 < sha K (ps K i)
  --> b2 : ∀ i < nba K, shw K (ps K i) = sha K (ps K i)
  have gs (p u) : Gs p u=Tw u*Ip p u*√(Ip p u)*exp (Ex p u) := by simp only [Gs,Gt];/-> ⊢ (if g < 2 ∨ 465 ≤ u then if g < 2 ∨ 465 ≤ u then … else 0 else Tw u * Ip p u * √(Ip p u) * rexp (Ex p u)) = Tw u * Ip p u * √(Ip p u) * rexp (Ex p u) -/ split_ifs <;> rfl
  have hJ (i) (hi:i<N) (j) (hj:j<N):=mats g hS J i j fun d e lo cnt hc=>by
    --> i : ℕ;  hi : i < N;  j : ℕ;  hj : j < N;  d e lo cnt : ℕ;  hc : lo + cnt ≤ tri (ntm g + 1)
    --> ⊢ J i j d e lo cnt = ∑ u ∈ range cnt, (if tr2 (lo + u) < tr1 (lo + u) ∧ tr1 (lo + u) < ntm g then 2 else 1) * QQ g i j d e (tr1 (lo + u)) (tr2 (lo + u))
    let q:=sy (ps K i) (ps K j)
    trans ∑u∈range cnt,Gs q (lo+u)*RR (dg K i d 0) (dg K j e 0) ((Px q+Tx (lo+u))*Ip q (lo+u)) (cx g (shc K (ps K i))) (cx g (shc K (ps K j))) (1/(2*shw K (ps K i))) (1/(2*shw K (ps K j))) (Ip q (lo+u)/2)*RR (dg K i d 1) (dg K j e 1) 0 0 0 (1/(2*shw K (ps K i))) (1/(2*shw K (ps K j))) (Ip q (lo+u)/2)*RR (dg K i d 2) (dg K j e 2) ((Pz q+Tz (lo+u))*Ip q (lo+u)) (cz g (shc K (ps K i))) (cz g (shc K (ps K j))) (1/(2*shw K (ps K i))) (1/(2*shw K (ps K j))) (Ip q (lo+u)/2)
    · simp only [J,RR1,RR0];split_ifs with a b
      --> a : (dg K i d 1 + dg K j e 1) % 2 = 1 ∨ g < 2 ∧ ((dg K i d 0 + dg K j e 0) % 2 = 1 ∨ (dg K i d 2 + dg K j e 2) % 2 = 1)
      --> ⊢ (long)
      · refine (sum_eq_zero fun u _=>?_).symm
        --> u : ℕ;  x✝ : u ∈ range cnt  ⊢ (long)
        rcases a with a|⟨b,a|a⟩
        --> a : (dg K i d 1 + dg K j e 1) % 2 = 1  ⊢ (long)
        · simp [RR,Ro _ _ _ _ _ a]
        --> b : g < 2;  a : (dg K i d 0 + dg K j e 0) % 2 = 1  ⊢ (long)
        · simp [RR,Px,Tx,cx,b,Ro _ _ _ _ _ a]
        --> b : g < 2;  a : (dg K i d 2 + dg K j e 2) % 2 = 1  ⊢ (long)
        · simp [RR,Pz,Tz,cz,b,Ro _ _ _ _ _ a]
      --> a : ¬((dg K i d 1 + dg K j e 1) % 2 = 1 ∨ g < 2 ∧ ((dg K i d 0 + dg K j e 0) % 2 = 1 ∨ (dg K i d 2 + dg K j e 2) % 2 = 1))
      --> b : dg K i d 0 + dg K j e 0 = 0 ∧ dg K i d 1 + dg K j e 1 = 0 ∧ dg K i d 2 + dg K j e 2 = 0  ⊢ (long)
      · simp only [Nat.add_eq_zero_iff] at b;/-> b : (dg K i d 0 = 0 ∧ dg K j e 0 = 0) ∧ (dg K i d 1 = 0 ∧ dg K j e 1 = 0) ∧ dg K i d 2 = 0 ∧ dg K j e 2 = 0  ⊢ (long) -/ simp only [b,RR,Rz,R0z,mul_one,q]
      --> a : ¬((dg K i d 1 + dg K j e 1) % 2 = 1 ∨ g < 2 ∧ ((dg K i d 0 + dg K j e 0) % 2 = 1 ∨ (dg K i d 2 + dg K j e 2) % 2 = 1))
      --> b : ¬(dg K i d 0 + dg K j e 0 = 0 ∧ dg K i d 1 + dg K j e 1 = 0 ∧ dg K i d 2 + dg K j e 2 = 0)
      --> ⊢ (long)
      · rfl
    refine sc fun u hu=>?_
    --> u : ℕ;  hu : u < cnt  ⊢ (long)
    have t:=trb (ntm g+1) (by unfold ntm;split_ifs <;> omega) (lo+u) (by omega)
    --> t : tr1 (lo + u) < ntm g + 1 ∧ tr2 (lo + u) < ntm g + 1  ⊢ (long)
    generalize lo+u=w at t ⊢
    --> w : ℕ;  t : tr1 w < ntm g + 1 ∧ tr2 w < ntm g + 1  ⊢ (long)
    have ss (F:ℕ→ℝ) : F (tr1 q)+F (tr2 q)=F (ps K i)+F (ps K j) := by
      rcases syl (b1 i hi).1 (b1 j hj).1 with k|k <;> simp only [q,k,add_comm]
    have a1:Pa q=_:=ss (sha K)
    --> a1 : Pa q = sha K (ps K i) + sha K (ps K j)  ⊢ (long)
    have a2:Px q=_:=ss fun i=>sha K i*cx g (shc K i)
    --> a2 : Px q = sha K (ps K i) * cx g (shc K (ps K i)) + sha K (ps K j) * cx g (shc K (ps K j))  ⊢ (long)
    have a3:Pz q=_:=ss fun i=>sha K i*cz g (shc K i)
    --> a3 : Pz q = sha K (ps K i) * cz g (shc K (ps K i)) + sha K (ps K j) * cz g (shc K (ps K j))  ⊢ (long)
    have a4:Pe q=_:=ss fun i=>sha K i*(cx g (shc K i)^2+cz g (shc K i)^2)
    --> a4 : Pe q = sha K (ps K i) * (cx g (shc K (ps K i)) ^ 2 + cz g (shc K (ps K i)) ^ 2) + sha K (ps K j) * (cx g (shc K (ps K j)) ^ 2 + cz g (shc K (ps K j)) ^ 2)
    --> ⊢ (long)
    have:QQ g i j d e (tr1 w) (tr2 w)=tc g (tr1 w)*tc g (tr2 w)*∫x,pol (1/(2*shw K (ps K i))) (cen g (shc K (ps K i))) (dg K i d ·) x*pol (1/(2*shw K (ps K j))) (cen g (shc K (ps K j))) (dg K j e ·) x*exp (-((Pa q+Ta w)*‖x‖^2-2*((Px q+Tx w)*x 0+(Pz q+Tz w)*x 2)+(Pe q+Te w))) := by
      rw [QQ,←integral_const_mul];congr 1;ext x
      --> x : Space
      --> ⊢ trm g (tr1 w) x * trm g (tr2 w) x * ((bas g d i) x * (bas g e j) x) = tc g (tr1 w) * tc g (tr2 w) * (… * …)
      simp only [bas,show min g 2=K from rfl,prima (b1 i hi).2,prima (b1 j hj).2,trm]
      have k (a b c d p q r s t:ℝ) (h:t=p+q+r+s) : a*exp p*(b*exp q)*(c*exp r*(d*exp s))=a*b*(c*d*exp t) := by simp only [h,exp_add];/-> ⊢ … = a * b * (c * d * (rexp p * rexp q * rexp r * rexp s)) -/ ring
      apply k;rw [a1,a2,a3,a4];simp [nsq,cen,Ta,Tx,Tz,Te];ring
    rw [this,cen,cen,int4 _ _ _ _ (by rw [a1];/-> ⊢ 0 < sha K (ps K i) + sha K (ps K j) + Ta w -/ exact add_pos_of_pos_of_nonneg (add_pos (b1 i hi).2 (b1 j hj).2) (add_nonneg (tap hS (by omega)) (tap hS (by omega))))]
    simp only [gs,Ex,Tw,Ip,nt,Fin.val_zero,Fin.val_one,Fin.val_two];generalize 1/(Pa q+Ta w)=z;/-> z : ℝ  ⊢ (long) -/ split_ifs <;> ring
  --> hJ : ∀ i < N, ∀ j < N, ∀ (d e : ℕ), J i j d e (tri (ntm g) + ntm g) 1 = (ip (bas g d i)) (bas g e j) ∧ J i j d e (tri (ntm g)) (ntm g) = (ip ((∑ t ∈ range (ntm g), mu (trm g t)) (bas g d i))) (bas g e j) ∧ J i j d e 0 (tri (ntm g)) = (ip ((∑ t ∈ range (ntm g), mu (trm g t)) (bas g d i))) ((∑ t ∈ range (ntm g), mu (trm g t)) (bas g e j))
  have vs (f h) : ip f ((∑t∈range (ntm g),mu (trm g t)) h)=ip ((∑t∈range (ntm g),mu (trm g t)) f) h := by
    simp only [ContinuousLinearMap.sum_apply,map_sum,LinearMap.sum_apply];/-> ⊢ ∑ x ∈ range (ntm g), (ip f) ((mu (trm g x)) h) = ∑ d ∈ range (ntm g), (ip ((mu (trm g d)) f)) h -/ exact sc fun t k=>mus (trt hS k.le) ..
  have oa (f) : OO g f=(jk g/jS g)•TT f+(∑t∈range (ntm g),mu (trm g t)) f := rfl
  generalize ∑t∈range (ntm g),mu (trm g t)=V at hJ vs oa
  --> V : SS →L[ℝ] SS
  --> hJ : ∀ i < N, ∀ j < N, ∀ (d e : ℕ), … ∧ J i j d e (tri (ntm g)) (ntm g) = (ip (V (bas g d i))) (bas g e j) ∧ J i j d e 0 (tri (ntm g)) = (ip (V (bas g d i))) (V (bas g e j))
  --> vs : ∀ (f h : SS), (ip f) (V h) = (ip (V f)) h
  --> oa : ∀ (f : SS), (OO g) f = (jk g / jS g) • TT f + V f
  have os (f h) : ip f (OO g h)=ip (OO g f) h := by simp [oa,vs,TTs]
  have ob (i) (h:i<nb) : OO g (bas g 3 i)=kf i•∑d∈range 3,bas g d i+V (bas g 3 i) := by
    rw [oa,TTa,sum_range];simp only [smul_sum];congr 1;refine sum_congr rfl fun d _=>?_
    --> d : Fin 3;  x✝ : d ∈ univ
    --> ⊢ (jk g / jS g) • (-1 / 2) • (D d) ((D d) (bas g 3 i)) = kf i • bas g (↑d) i
    simp only [bas,show min g 2=K from rfl,b2 i h,DDq (b1 i (h.trans_le le)).2,smul_smul,kf];congr 1
    --> ⊢ jk g / jS g * (-1 / 2 * (4 * sha K (ps K i) ^ 2)) = -(jk g / jS g) * 2 * sha K (ps K i) ^ 2
    · ring
    --> ⊢ prim (sha K (ps K i)) (1 / (2 * sha K (ps K i))) (cen g (shc K (ps K i))) (Function.update (fun d => dg K i 3 ↑d) d (dg K i 3 ↑d + 2)) = prim (sha K (ps K i)) (1 / (2 * sha K (ps K i))) (cen g (shc K (ps K i))) fun d_1 => dg K i ↑d ↑d_1
    congr 1;ext k;/-> k : Fin 3  ⊢ Function.update (fun d => dg K i 3 ↑d) d (dg K i 3 ↑d + 2) k = dg K i ↑d ↑k -/ fin_cases d <;> fin_cases k <;> simp [dg]
  obtain ⟨v,a,b⟩:=temple (OO g) os (bas g 3) (N:=N) (nb:=nb) (r:=r) le (wt:=wt) (wo:=wo g) S H G Y Ph Dm SY sm PH M U Cm W GU GW Gr
    (fun i a j b=>by
      --> i : ℕ;  a : i < N;  j : ℕ;  b : j < N  ⊢ S i j = (ip (bas g 3 i)) (bas g 3 j)
      simp only [S,S0,nt,hJ i a j b,hJ j b i a];split_ifs;rfl;apply ips;/-> h✝¹ : ¬j ≤ i;  h✝ : ¬i ≤ j  ⊢ 0 = (ip (bas g 3 i)) (bas g 3 j) -/ omega)
    (fun i a j b=>by
      --> i : ℕ;  a : i < nb;  j : ℕ;  b : j < N  ⊢ H i j = (ip ((OO g) (bas g 3 i))) (bas g 3 j)
      have k (i) (a:i<nb) (j) (b:j<N) (c:i≤j) : H0 i j=ip (OO g (bas g 3 i)) (bas g 3 j) := by simp [H0,c,nt,hJ i (a.trans_le le) j b,ob i a]
      simp only [H];split_ifs with c;exact k i a j b c;/-> c : ¬i ≤ j  ⊢ H0 j i = (ip ((OO g) (bas g 3 i))) (bas g 3 j) -/ rw [k j (by omega) i (a.trans_le le) (by omega),←os,ips])
    (fun i a j b=>by
      --> i : ℕ;  a : i < nb;  j : ℕ;  b : j < nb  ⊢ G i j = (ip ((OO g) (bas g 3 i))) ((OO g) (bas g 3 j))
      have k (i) (a:i<nb) (j) (b:j<nb) (c:j ≤ i) : G0 i j=ip (OO g (bas g 3 i)) (OO g (bas g 3 j)) := by
        simp [G0,c,nt,hJ i (a.trans_le le) j (b.trans_le le),ob i a,ob j b,sum_range_succ,vs];ring
      simp only [G];split_ifs with c;exact k i a j b c;/-> c : ¬j ≤ i  ⊢ G0 j i = (ip ((OO g) (bas g 3 i))) ((OO g) (bas g 3 j)) -/ rw [k j b i a (by omega),ips])
    (by refine ⟨?_,?_,?_,?_,?_,?_,?_,?_,?_,?_⟩ <;> intro a b
        --> a b : ℕ  ⊢ SY a b = ∑ l ∈ range N, Y a l * S b l
        simp only [SY,iz];simp only [sm,iz];simp only [PH,iz];simp only [M,iz];simp only [U,iz];simp only [Cm,iz];simp only [W,iz];simp only [GU,iz];simp only [GW,iz];/-> a b : ℕ  ⊢ Gr a b = ∑ l ∈ range nb, U a l * GU b l + ∑ l ∈ range N, W a l * GW b l -/ simp only [Gr,iz])
    (ddom (L:=LL 0) h1 fun a b=>by simp only [EA,iz];simp) (ddom (L:=LL 1) h2 fun a b=>by simp only [EB,JD,iz]) p
  --> v : ℕ → SS;  a : ∀ (a b : ℕ), Gr a b = (ip (v a)) (v b)
  --> b : ∀ (f : SS), 0 ≤ (ip f) ((OO g) f) + ∑ j ∈ range r, wo g j * (ip (lc N (Y j) (bas g 3))) f ^ 2 + ∑ a ∈ range r, (ip (v a)) f ^ 2
  refine ⟨v,fun k=>ddom (L:=LL 2) (h3.resolve_left (by omega)) fun _ _=>by simp only [EC,iz,a];rfl,fun k=>?_,b⟩
  --> k : 2 ≤ g  ⊢ ∑ a ∈ range (nro (min g 2)), (ip (v a)) (v a) ≤ jt g
  obtain ⟨c1,c2,c3,c4⟩:=h4.resolve_left (by omega)
  --> c1 : ∀ u < 465, 0 ≤ Ta u ∧ |Tx u| ≤ 40 * Ta u ∧ |Tz u| ≤ 40 * Ta u ∧ |Tw u| ≤ 110000000000
  --> c2 : ∀ i < nb, ∀ j < nb, 1 ≤ 10 * Pa (sy (ps K i) (ps K j)) ∧ |Px (sy (ps K i) (ps K j))| ≤ 40 * Pa (sy (ps K i) (ps K j)) ∧ |Pz (sy (ps K i) (ps K j))| ≤ 40 * Pa (sy (ps K i) (ps K j))
  --> c3 : ∀ i < nb, |cx g (shc K (ps K i))| ≤ 40 ∧ |cz g (shc K (ps K i))| ≤ 40 ∧ ∀ d < 3, dg K i 3 d ≤ 1
  --> c4 : ∑ a ∈ range r, (((∑ l ∈ range nb, if U a l = 0 then 0 else U a l * GV a l) + ∑ l ∈ range N, if W a l = 0 then 0 else W a l * GW a l) + (∑ l ∈ range nb, |U a l|) ^ 2 / 1000000000000 / 1000000000000) ≤ jt g
  have n4:tri nt=465 := by simp only [nt,ntm];rw [if_neg (by omega),if_neg (by omega)];/-> ⊢ tri 30 = 465 -/ rfl
  have jz (i) (I:i<nb) (j) (I':j<nb) : |J i j 3 3 0 (tri nt)-Jz i j 3 3 0 (tri nt)|≤1/10^24 := by
    obtain ⟨p1,p2,p3⟩:=c2 i I j I'
    --> p1 : 1 ≤ 10 * Pa (sy (ps K i) (ps K j))
    --> p2 : |Px (sy (ps K i) (ps K j))| ≤ 40 * Pa (sy (ps K i) (ps K j))
    --> p3 : |Pz (sy (ps K i) (ps K j))| ≤ 40 * Pa (sy (ps K i) (ps K j))
    obtain ⟨x1,x2,x3⟩:=c3 i I
    --> x1 : |cx g (shc K (ps K i))| ≤ 40;  x2 : |cz g (shc K (ps K i))| ≤ 40;  x3 : ∀ d < 3, dg K i 3 d ≤ 1
    obtain ⟨y1,y2,y3⟩:=c3 j I'
    --> y1 : |cx g (shc K (ps K j))| ≤ 40;  y2 : |cz g (shc K (ps K j))| ≤ 40;  y3 : ∀ d < 3, dg K j 3 d ≤ 1
    rw [n4];simp only [J,Jz,RR1,RR0,iz3,zero_add,gs];split_ifs
    --> h✝ : (dg K i 3 1 + dg K j 3 1) % 2 = 1 ∨ g < 2 ∧ ((dg K i 3 0 + dg K j 3 0) % 2 = 1 ∨ (dg K i 3 2 + dg K j 3 2) % 2 = 1)
    --> ⊢ |0 - 0| ≤ 1 / 10 ^ 24
    · norm_num
    --> h✝¹ : ¬((dg K i 3 1 + dg K j 3 1) % 2 = 1 ∨ g < 2 ∧ ((dg K i 3 0 + dg K j 3 0) % 2 = 1 ∨ (dg K i 3 2 + dg K j 3 2) % 2 = 1))
    --> h✝ : dg K i 3 0 + dg K j 3 0 = 0 ∧ dg K i 3 1 + dg K j 3 1 = 0 ∧ dg K i 3 2 + dg K j 3 2 = 0
    --> ⊢ |∑ x ∈ range 465, Tw x * Ip (sy (ps K i) (ps K j)) x * √(Ip (sy (ps K i) (ps K j)) x) * rexp (Ex (sy (ps K i) (ps K j)) x) - ∑ x ∈ range 465, Gz (sy (ps K i) (ps K j)) x| ≤ 1 / 10 ^ 24
    all_goals
      refine scrS fun u hu=>?_
      obtain ⟨t1,t2,t3,t4⟩:=c1 u hu
      have P:1≤10*(Pa (sy (ps K i) (ps K j))+Ta u) := by linarith only [p1,t1]
    --> u : ℕ;  hu : u < 465;  t1 : 0 ≤ Ta u;  t2 : |Tx u| ≤ 40 * Ta u;  t3 : |Tz u| ≤ 40 * Ta u
    --> t4 : |Tw u| ≤ 110000000000;  P : 1 ≤ 10 * (Pa (sy (ps K i) (ps K j)) + Ta u)
    --> ⊢ |Tw u * Ip (sy (ps K i) (ps K j)) u * √(Ip (sy (ps K i) (ps K j)) u) * rexp (Ex (sy (ps K i) (ps K j)) u) - Gz (sy (ps K i) (ps K j)) u| ≤ 1 / 10 ^ 27
    · have o:|(1:ℝ)|≤10000 := by norm_num
      have:=scrT (e:=Ex (sy (ps K i) (ps K j)) u) t4 P o o o
      --> this : |Tw u * (1 / (Pa (sy (ps K i) (ps K j)) + Ta u)) * √(1 / (Pa (sy (ps K i) (ps K j)) + Ta u)) * rexp (Ex (sy (ps K i) (ps K j)) u) * 1 * 1 * 1 - (if Ex (sy (ps K i) (ps K j)) u < -120 then 0 else Tw u * (1 / (Pa (sy (ps K i) (ps K j)) + Ta u)) * √(1 / (Pa (sy (ps K i) (ps K j)) + Ta u)) * rexp (Ex (sy (ps K i) (ps K j)) u)) * 1 * 1 * 1| ≤ 1 / 10 ^ 27
      simp only [mul_one] at this;/-> this : |… - if Ex (sy (ps K i) (ps K j)) u < -120 then 0 else …| ≤ 1 / 10 ^ 27 -/ exact this
    --> h✝ : ¬(dg K i 3 0 + dg K j 3 0 = 0 ∧ dg K i 3 1 + dg K j 3 1 = 0 ∧ dg K i 3 2 + dg K j 3 2 = 0)
    --> u : ℕ;  hu : u < 465;  t1 : 0 ≤ Ta u;  t2 : |Tx u| ≤ 40 * Ta u;  t3 : |Tz u| ≤ 40 * Ta u
    --> t4 : |Tw u| ≤ 110000000000;  P : 1 ≤ 10 * (Pa (sy (ps K i) (ps K j)) + Ta u)  ⊢ (long)
    refine scrT t4 P (scrR (x:=Px (sy (ps K i) (ps K j))+Tx u) (x3 0 (by decide)) (y3 0 (by decide)) P ((abs_add_le _ _).trans (by linarith only [p2,t2])) x1 y1) ?_ (scrR (x:=Pz (sy (ps K i) (ps K j))+Tz u) (x3 2 (by decide)) (y3 2 (by decide)) P ((abs_add_le _ _).trans (by linarith only [p3,t3])) x2 y2)
    --> ⊢ |RR (dg K i 3 1) (dg K j 3 1) 0 0 0 (1 / (2 * shw K (ps K i))) (1 / (2 * shw K (ps K j))) (Ip (sy (ps K i) (ps K j)) u / 2)| ≤ 10000
    have this (s t:ℝ):=scrR (x:=0) (A:=0) (B:=0) (s:=s) (t:=t) (x3 1 (by decide)) (y3 1 (by decide)) P (by rw [abs_zero];linarith only [P]) (by simp) (by simp)
    --> this : ∀ (s t : ℝ), |RR (dg K i 3 1) (dg K j 3 1) (0 * (1 / (Pa (sy (ps K i) (ps K j)) + Ta u))) 0 0 s t (1 / (Pa (sy (ps K i) (ps K j)) + Ta u) / 2)| ≤ 10000
    simp only [zero_mul] at this;/-> this : ∀ (s t : ℝ), |RR (dg K i 3 1) (dg K j 3 1) 0 0 0 s t (1 / (Pa (sy (ps K i) (ps K j)) + Ta u) / 2)| ≤ 10000 -/ exact this _ _
  have gy (i) (I:i<nb) (j) (I':j<nb) (c:j ≤ i) : |G0 i j-Gy i j|≤1/10^24 := by
    simp only [G0,Gy,if_pos c,add_sub_add_left_eq_sub];/-> ⊢ |J i j 3 3 0 (tri nt) - Jz i j 3 3 0 (tri nt)| ≤ 1 / 10 ^ 24 -/ exact jz i I j I'
  refine le_trans (sum_le_sum fun e _=>?_) c4
  --> e : ℕ;  x✝ : e ∈ range (nro (min g 2))
  --> ⊢ (ip (v e)) (v e) ≤ ((∑ l ∈ range nb, if U e l = 0 then 0 else U e l * GV e l) + ∑ l ∈ range N, if W e l = 0 then 0 else W e l * GW e l) + (∑ l ∈ range nb, |U e l|) ^ 2 / 1000000000000 / 1000000000000
  have:=scrQ nb (U e) (fun i=>∑l∈range N,W e l*H i l) G (fun i l=>if l ≤ i then Gy i l else Gy l i) fun i I j I'=>by
    --> i : ℕ;  I : i < nb;  j : ℕ;  I' : j < nb  ⊢ |G i j - if j ≤ i then Gy i j else Gy j i| ≤ 1 / 10 ^ 24
    simp only [G];split_ifs with c;exact gy i I j I' c;/-> c : ¬j ≤ i  ⊢ |G0 j i - Gy j i| ≤ 1 / 10 ^ 24 -/ exact gy j I' i I (by omega)
  --> this : ∑ i ∈ range nb, U e i * (∑ j ∈ range nb, U e j * G i j + ∑ l ∈ range N, W e l * H i l) ≤ ∑ i ∈ range nb, U e i * ((∑ j ∈ range nb, U e j * if j ≤ i then Gy i j else Gy j i) + ∑ l ∈ range N, W e l * H i l) + (∑ i ∈ range nb, |U e i|) ^ 2 * (1 / 10 ^ 24)
  rw [show ip (v e) (v e)=Gr e e by simp only [a]]
  --> ⊢ Gr e e ≤ ((∑ l ∈ range nb, if U e l = 0 then 0 else U e l * GV e l) + ∑ l ∈ range N, if W e l = 0 then 0 else W e l * GW e l) + (∑ l ∈ range nb, |U e l|) ^ 2 / 1000000000000 / 1000000000000
  simp only [Gr,GU,GV,iz];/-> ⊢ ∑ x ∈ range nb, U e x * (∑ x_1 ∈ range nb, U e x_1 * G x x_1 + ∑ x_1 ∈ range N, W e x_1 * H x x_1) + ∑ x ∈ range N, W e x * GW e x ≤ ∑ x ∈ range nb, U e x * ((∑ x_1 ∈ range nb, U e x_1 * if x_1 ≤ x then Gy x x_1 else Gy x_1 x) + ∑ x_1 ∈ range N, W e x_1 * H x x_1) + ∑ x ∈ range N, W e x * GW e x + … -/ linarith only [this]
end Z
end

noncomputable section
namespace Z
open MeasureTheory Real Finset Numerics
set_option maxHeartbeats 1000000
def q0:ℝ:=(1/2^40)^2
def Ch (F:ℝ→ℝ→ℝ) (f:ℝ→ℝ) := ∀l u q,0<l→l≤q→q≤u→(u-q)*F l l+(q-l)*F l u≤(u-l)*f q
structure Val (F:ℕ→ℝ→ℝ→ℝ) (f:ℝ→ℝ) : Prop where
  a : Ch (F 0) f
  b : ∀l q,0<l→l≤q→F 1 l l≤f q
  c : ∀q,0<q→q≤q0→F 2 q0 q0≤f q
lemma Ch.add {F G f g} (h:Ch F f) (k:Ch G g) : Ch (fun l u=>F l u+G l u) (fun q=>f q+g q) :=
  fun l u q a b c=>by linarith [h l u q a b c,k l u q a b c]
lemma Val.add {F G f g} (h:Val F f) (k:Val G g) : Val (fun m l u=>F m l u+G m l u) (fun q=>f q+g q) :=
  ⟨h.a.add k.a,fun l q a b=>add_le_add (h.b l q a b) (k.b l q a b),fun q a b=>add_le_add (h.c q a b) (k.c q a b)⟩
lemma vK (c) : Val (fun _ _ _=>c) (fun _=>c) := ⟨fun _ _ _ _ _ _=>by linarith,by simp,by simp⟩
lemma vS {F:ℕ→ℕ→ℝ→ℝ→ℝ} {f:ℕ→ℝ→ℝ} (n) (h:∀i<n,Val (F i) (f i)) : Val (fun m l u=>∑i∈range n,F i m l u) (fun q=>∑i∈range n,f i q) := by
  induction n with
  --> h : ∀ i < 0, Val (F i) (f i)
  --> ⊢ Val (fun m l u => ∑ i ∈ range 0, F i m l u) fun q => ∑ i ∈ range 0, f i q
  | zero => exact vK 0
  --> ih : (∀ i < n, Val (F i) (f i)) → Val (fun m l u => ∑ i ∈ range n, F i m l u) fun q => ∑ i ∈ range n, f i q
  --> h : ∀ i < n + 1, Val (F i) (f i)
  --> ⊢ Val (fun m l u => ∑ i ∈ range (n + 1), F i m l u) fun q => ∑ i ∈ range (n + 1), f i q
  | succ n ih => simp only [sum_range_succ];/-> ⊢ Val (fun m l u => ∑ i ∈ range n, F i m l u + F n m l u) fun q => ∑ i ∈ range n, f i q + f n q -/ exact (ih fun i _=>h i (by omega)).add (h n (by omega))
lemma tang (g g':ℝ→ℝ) (h:∀l q,0<l→0<q→ g l+g' l*(q-l)≤g q) (c) : Ch (fun l u=>min (c*g u) (c*(g l+g' l*(u-l)))) (fun q=>c*g q) := by
  intro l u q a b d
  --> l u q : ℝ;  a : 0 < l;  b : l ≤ q;  d : q ≤ u
  --> ⊢ (u - q) * … l l + (q - l) * (fun l u => min (c * g u) (c * (g l + g' l * (u - l)))) l u ≤ (u - l) * (fun q => c * g q) q
  have hq:=a.trans_le b;have b':=sub_nonneg.2 b;have d':=sub_nonneg.2 d
  --> hq : 0 < q;  b' : 0 ≤ q - l;  d' : 0 ≤ u - q
  simp only [sub_self,mul_zero,add_zero,min_self]
  --> ⊢ (u - q) * (c * g l) + (q - l) * min (c * g u) (c * (g l + g' l * (u - l))) ≤ (u - l) * (c * g q)
  rcases le_total 0 c with k|k
  --> k : 0 ≤ c
  · grw [min_le_right];have:0≤u-l:=by linarith
    --> ⊢ (u - q) * (c * g l) + (q - l) * (c * (g l + g' l * (u - l))) ≤ (u - l) * (c * g q)
    linear_combination ((u-l)*c)*h l q a hq
  --> k : c ≤ 0
  · grw [min_le_left]
    --> ⊢ (u - q) * (c * g l) + (q - l) * (c * g u) ≤ (u - l) * (c * g q)
    have:(u-l)*g q≤(u-q)*g l+(q-l)*g u := by linear_combination (u-q)*h q l hq a+(q-l)*h q u hq (hq.trans_le d)
    linarith [mul_le_mul_of_nonpos_left this k]
lemma etan (a l q:ℝ) : exp (-a*l)+(-a*exp (-a*l))*(q-l)≤exp (-a*q) := by
  rw [show -a*q= -a*l+-a*(q-l) by ring,exp_add];linear_combination exp (-a*l)*add_one_le_exp (-a*(q-l))
lemma vG (c) {a} (h:0≤a) : Val (fun m l u=>Ga m c a l u) (fun q=>c*exp (-a*q)) := by
  refine ⟨tang (fun q=>exp (-a*q)) _ (fun l q _ _=>etan a l q) c,fun l q _ k=>?_,fun q _ k=>?_⟩
  --> l q : ℝ;  x✝ : 0 < l;  k : l ≤ q  ⊢ Ga 1 c a l l ≤ c * rexp (-a * q)
  · have:exp (-a*q)≤exp (-a*l):=exp_le_exp.2 (by nlinarith)
    refine min_le_iff.2 ((le_total c 0).imp ?_ ?_) <;> intro _ <;> nlinarith [exp_pos (-a*q)]
  --> q : ℝ;  x✝ : 0 < q;  k : q ≤ q0  ⊢ Ga 2 c a q0 q0 ≤ c * rexp (-a * q)
  · have:exp (-a*q0)≤exp (-a*q):=exp_le_exp.2 (by nlinarith)
    have:exp (-a*q)≤1:=exp_le_one_iff.2 (by nlinarith)
    refine min_le_iff.2 ((le_total 0 c).imp ?_ ?_) <;> intro _ <;> nlinarith
lemma vC (c e:ℝ) (h:0≤e) (k:0≤c+e*2^40) : Val (fun m l u=>Co m c e l u) (fun q=>c*(1/√q)+e*(1/q)) := by
  have S (q:ℝ) (h:0<q) : ∃r,0<r∧q=r^2 := ⟨√q,sqrt_pos.2 h,(sq_sqrt h.le).symm⟩
  refine ⟨(tang (1/√·) (fun l=> -1/(2*√l^3)) (fun l q a b=>?_) c).add (tang (1/·) (fun l=> -1/l^2) (fun l q a b=>?_) e),fun l q a b=>?_,fun q a b=>?_⟩
  --> l q : ℝ;  a : 0 < l;  b : 0 < q  ⊢ 1 / √l + -1 / (2 * √l ^ 3) * (q - l) ≤ 1 / √q
  · obtain ⟨l,a',rfl⟩:=S l a;obtain ⟨q,b',rfl⟩:=S q b;have a:=a';have b:=b'
    --> a' : 0 < l;  a✝ : 0 < l ^ 2;  b' : 0 < q;  b✝ : 0 < q ^ 2
    --> ⊢ 1 / √(l ^ 2) + -1 / (2 * √(l ^ 2) ^ 3) * (q ^ 2 - l ^ 2) ≤ 1 / √(q ^ 2)
    simp only [sqrt_sq a.le,sqrt_sq b.le];field_simp
    --> ⊢ q * (l ^ 2 * 2 + -(q ^ 2 - l ^ 2)) ≤ l ^ 3 * 2
    have:0≤(q-l)^2*(q+2*l):=by positivity
    linarith
  --> l q : ℝ;  a : 0 < l;  b : 0 < q  ⊢ 1 / l + -1 / l ^ 2 * (q - l) ≤ 1 / q
  · field_simp;/-> ⊢ q * (l + -(q - l)) ≤ l ^ 2 -/ nlinarith [sq_nonneg (l-q)]
  --> l q : ℝ;  a : 0 < l;  b : l ≤ q  ⊢ Co 1 c e l l ≤ c * (1 / √q) + e * (1 / q)
  · have:=a.trans_le b
    --> this : 0 < q
    have:1/√q≤1/√l:=by gcongr
    have:0≤1/√q:=by positivity
    have:0≤e*(1/q):=by positivity
    refine min_le_iff.2 ((le_total c 0).imp ?_ ?_) <;> intro _ <;> nlinarith
  --> q : ℝ;  a : 0 < q;  b : q ≤ q0  ⊢ Co 2 c e q0 q0 ≤ c * (1 / √q) + e * (1 / q)
  · obtain ⟨r,a',rfl⟩:=S q a;have a:=a'
    --> r : ℝ;  a' : 0 < r;  a✝ : 0 < r ^ 2;  b : r ^ 2 ≤ q0;  a : 0 < r
    --> ⊢ Co 2 c e q0 q0 ≤ c * (1 / √(r ^ 2)) + e * (1 / r ^ 2)
    change c/√q0+e/q0≤_
    --> ⊢ c / √q0 + e / q0 ≤ c * (1 / √(r ^ 2)) + e * (1 / r ^ 2)
    have:r≤1/2^40 := le_of_sq_le_sq b (by positivity)
    have t:2^40≤1/r := by rw [le_div_iff₀ a];/-> ⊢ 2 ^ 40 * r ≤ 1 -/ linarith
    rw [q0,sqrt_sq a.le,sqrt_sq (by positivity),←one_div_pow r]
    --> ⊢ c / (1 / 2 ^ 40) + e / (1 / 2 ^ 40) ^ 2 ≤ c * (1 / r) + e * (1 / r) ^ 2
    have:0≤c+e*2^40+e*(1/r):=by positivity
    have:=mul_nonneg this (sub_nonneg.2 t);generalize 1/r=u at this ⊢;simp only [one_div,inv_pow,div_inv_eq_mul];/-> u : ℝ;  this : 0 ≤ (c + e * 2 ^ 40 + e * u) * (u - 2 ^ 40)  ⊢ c * 2 ^ 40 + e * (2 ^ 40) ^ 2 ≤ c * u + e * u ^ 2 -/ linarith
variable [HF]
lemma vP {f} (p) (hp:p<9) (h:Val (PF p) f) {q} (hq:0<q) : 0≤f q := by
  obtain ⟨a,b,c,d,e⟩:=fGrid p hp
  --> a : grid p 0 = (1 / ↑(2 ^ 40)) ^ 2;  b : 0 ≤ PF p 2 (grid p 0) (grid p 0);  c : 0 < grid p (ngrid p)
  --> d : 0 ≤ PF p 1 (grid p (ngrid p)) (grid p (ngrid p))
  --> e : ∀ i < ngrid p, 0 < grid p i ∧ 0 ≤ PF p 0 (grid p i) (grid p i) ∧ 0 ≤ PF p 0 (grid p i) (grid p (i + 1))
  replace a:grid p 0=q0:=by rw [a,q0];/-> ⊢ (1 / ↑(2 ^ 40)) ^ 2 = (1 / 2 ^ 40) ^ 2 -/ norm_num
  rcases le_or_gt (grid p (ngrid p)) q with k|k
  --> k : grid p (ngrid p) ≤ q
  · exact d.trans (h.b _ _ c k)
  --> k : q < grid p (ngrid p)
  clear c d;generalize ngrid p=n at *
  --> n : ℕ
  --> e : ∀ i < n, 0 < grid p i ∧ 0 ≤ PF p 0 (grid p i) (grid p i) ∧ 0 ≤ PF p 0 (grid p i) (grid p (i + 1))
  --> k : q < grid p n
  induction n with
  --> e : ∀ i < 0, 0 < grid p i ∧ 0 ≤ PF p 0 (grid p i) (grid p i) ∧ 0 ≤ PF p 0 (grid p i) (grid p (i + 1))
  --> k : q < grid p 0
  | zero => rw [a] at b k;/-> b : 0 ≤ PF p 2 q0 q0;  k : q < q0 -/ exact b.trans (h.c q hq k.le)
  | succ n ih =>
    --> ih : (∀ i < n, 0 < grid p i ∧ 0 ≤ PF p 0 (grid p i) (grid p i) ∧ 0 ≤ PF p 0 (grid p i) (grid p (i + 1))) → q < grid p n → 0 ≤ f q
    --> e : ∀ i < n + 1, 0 < grid p i ∧ 0 ≤ PF p 0 (grid p i) (grid p i) ∧ 0 ≤ PF p 0 (grid p i) (grid p (i + 1))
    --> k : q < grid p (n + 1)
    rcases le_or_gt (grid p n) q with l|l
    --> l : grid p n ≤ q
    · obtain ⟨x,y,z⟩:=e n (by omega)
      --> x : 0 < grid p n;  y : 0 ≤ PF p 0 (grid p n) (grid p n);  z : 0 ≤ PF p 0 (grid p n) (grid p (n + 1))
      have:=h.a _ _ q x l k.le
      --> this : (grid p (n + 1) - q) * PF p 0 (grid p n) (grid p n) + (q - grid p n) * PF p 0 (grid p n) (grid p (n + 1)) ≤ (grid p (n + 1) - grid p n) * f q
      exact nonneg_of_mul_nonneg_right (le_trans (by nlinarith) this) (by linarith)
    --> l : q < grid p n
    exact ih (fun i _=>e i (by omega)) l
lemma vKm (s t) : Val (Km s t) (fun q=> -KK s t q) := by
  simp only [KK,←sum_neg_distrib,←neg_mul]
  --> ⊢ Val (Km s t) fun q => ∑ x ∈ range 16, ∑ x_1 ∈ range 16, -Kc s t x x_1 * rexp (-Ka x x_1 * q)
  exact vS 16 fun i a=>vS 16 fun j b=>vG _ (by have:=fPos.1 i a;have:=fPos.1 j b;unfold Ka;/-> i : ℕ;  a : i < 16;  j : ℕ;  b : j < 16;  this✝ : 0 < af i;  this : 0 < af j  ⊢ 0 ≤ af i * af j / (af i + af j) -/ positivity)
lemma vV (g) (h:g<2) (c) : Val (Vm g c) (fun q=>c*VV g q) := by
  simp only [VV,mul_sum,←mul_assoc]
  --> ⊢ Val (Vm g c) fun q => ∑ x ∈ range (10 - g), c * vc (20 * g + x) * rexp (-va (20 * g + x) * q)
  exact vS _ fun i a=>vG _ (fV _ (by omega)).2.le
def UU (k) (q:ℝ) := ∑i∈range 31,uc k i*exp (-ua k i*q)
lemma UUe (k) (h:k<2) (q) : UU k q=∑i∈range 30,uc k i*exp (-ua k i*q)+uc k 30 := by
  rw [UU,sum_range_succ];/-> ⊢ ∑ x ∈ range 30, uc k x * rexp (-ua k x * q) + uc k 30 * rexp (-ua k 30 * q) = … -/ interval_cases k <;> simp [fPos.2.2.1,fPos.2.2.2.1]
lemma pO (g) (h:g<2) {q} (hq:0<q) : 0≤jb g-VV g (q/(33/32))+∑t∈range 7,(hc g t*(hw g t*(hn g t+3/2)-3/2*ha g t+Numerics.hq g t)*exp (-ha g t*q)+ -(hc g t*Numerics.hq g t)*exp (-(49/50*ha g t)*q)) := by
  refine vP (f:=fun q=>jb g-VV g (q/(33/32))+∑t∈range 7,(hc g t*(hw g t*(hn g t+3/2)-3/2*ha g t+Numerics.hq g t)*exp (-ha g t*q)+ -(hc g t*Numerics.hq g t)*exp (-(49/50*ha g t)*q))) g (by omega) ?_ hq
  --> ⊢ Val (PF g) fun q => …
  have e (q) : jb g-VV g (q/(33/32))=jb g+∑i∈range (10-g),-vc (20*g+i)*exp (-(va (20*g+i)/(33/32))*q) := by
    rw [VV,sub_eq_add_neg,←sum_neg_distrib];congr 2;ext i;/-> i : ℕ  ⊢ -(vc (20 * g + i) * rexp (-va (20 * g + i) * (q / (33 / 32)))) = … -/ ring_nf
  rw [show PF g=Om g by interval_cases g <;> rfl];simp only [e]
  --> ⊢ Val (Om g) fun q => jb g + ∑ i ∈ range (10 - g), -vc (20 * g + i) * rexp (-(va (20 * g + i) / (33 / 32)) * q) + …
  exact ((vK _).add (vS _ fun i a=>vG _ (by have:=(fV (20*g+i) (by omega)).2;positivity))).add (vS 7 fun t a=>(vG _ (fOsc g h t a).2.1.le).add (vG _ (by have:=(fOsc g h t a).2.1;/-> t : ℕ;  a : t < 7;  this : 0 < ha g t  ⊢ 0 ≤ 49 / 50 * ha g t -/ positivity)))
lemma pW {r:ℝ} (h:0<r) : KK 0 0 (r^2)+cc 0≤1/r ∧ KK 1 1 (r^2)+cc 1≤1/r ∧ KK 1 0 (r^2)+cc 2-VV 1 (r^2)/6-ep 0*(1/r^2)≤ -(1/r) ∧ KK 2 0 (r^2)+cc 3-VV 0 (r^2)-ep 1*(1/r^2)≤ -5*(1/r) ∧ KK 2 1 (r^2)+cc 4+rho (r^2)/6≤5*(1/r) ∧ 1/r≤UU 0 (r^2)+0.00000001*(1/r^2) ∧ -(1/r)≤UU 1 (r^2) := by
  have q:=pow_pos h 2
  --> q : 0 < r ^ 2
  obtain ⟨-,u,-,-,e0,e1⟩:=fPos
  --> u : ∀ k < 2, ∀ i < 31, 0 ≤ ua k i;  e0 : 1e-9 ≤ ep 0;  e1 : 1e-9 ≤ ep 1
  have c:=vC 1 0 le_rfl (by norm_num)
  --> c : Val (fun m l u => Co m 1 0 l u) fun q => 1 * (1 / √q) + 0 * (1 / q)
  have U (k) (h:k<2):=vS 30 fun i a=>vG (uc k i) (u k h i (by omega))
  --> U : ∀ k < 2, Val (fun m l u => ∑ i ∈ range 30, Ga m (uc k i) (ua k i) l u) fun q => ∑ i ∈ range 30, uc k i * rexp (-ua k i * q)
  have a2:=vP 2 (by omega) ((c.add (vKm 0 0)).add (vK (-cc 0))) q
  --> a2 : 0 ≤ 1 * (1 / √(r ^ 2)) + 0 * (1 / r ^ 2) + -KK 0 0 (r ^ 2) + -cc 0
  have a3:=vP 3 (by omega) ((c.add (vKm 1 1)).add (vK (-cc 1))) q
  --> a3 : 0 ≤ 1 * (1 / √(r ^ 2)) + 0 * (1 / r ^ 2) + -KK 1 1 (r ^ 2) + -cc 1
  have a4:=vP 4 (by omega) ((((vC (-1) (ep 0) (by linarith) (by linarith)).add (vKm 1 0)).add (vK (-cc 2))).add (vV 1 (by omega) (1/6))) q
  --> a4 : 0 ≤ -1 * (1 / √(r ^ 2)) + ep 0 * (1 / r ^ 2) + -KK 1 0 (r ^ 2) + -cc 2 + 1 / 6 * VV 1 (r ^ 2)
  have a5:=vP 5 (by omega) ((((vC (-5) (ep 1) (by linarith) (by linarith)).add (vKm 2 0)).add (vK (-cc 3))).add (vV 0 (by omega) 1)) q
  --> a5 : 0 ≤ -5 * (1 / √(r ^ 2)) + ep 1 * (1 / r ^ 2) + -KK 2 0 (r ^ 2) + -cc 3 + 1 * VV 0 (r ^ 2)
  have a6:=vP 6 (by omega) ((((vC 5 0 le_rfl (by norm_num)).add (vKm 2 1)).add (vK (-cc 4))).add (vS 18 fun i a=>vG (-1/6*rc i) (fR i a).2.le)) q
  --> a6 : 0 ≤ 5 * (1 / √(r ^ 2)) + 0 * (1 / r ^ 2) + -KK 2 1 (r ^ 2) + -cc 4 + ∑ i ∈ range 18, -1 / 6 * rc i * rexp (-ra i * r ^ 2)
  have a7:=vP 7 (by omega) (((vC (-1) 0.00000001 (by norm_num) (by norm_num)).add (U 0 (by omega))).add (vK (uc 0 30))) q
  --> a7 : 0 ≤ -1 * (1 / √(r ^ 2)) + 1e-8 * (1 / r ^ 2) + ∑ i ∈ range 30, uc 0 i * rexp (-ua 0 i * r ^ 2) + uc 0 30
  have a8:=vP 8 (by omega) ((c.add (U 1 (by omega))).add (vK (uc 1 30))) q
  --> a8 : 0 ≤ 1 * (1 / √(r ^ 2)) + 0 * (1 / r ^ 2) + ∑ i ∈ range 30, uc 1 i * rexp (-ua 1 i * r ^ 2) + uc 1 30
  simp only [sqrt_sq h.le,mul_assoc,←mul_sum] at a2 a3 a4 a5 a6 a7 a8
  --> a2 : 0 ≤ 1 * (1 / r) + 0 * (1 / r ^ 2) + -KK 0 0 (r ^ 2) + -cc 0
  --> a3 : 0 ≤ 1 * (1 / r) + 0 * (1 / r ^ 2) + -KK 1 1 (r ^ 2) + -cc 1
  --> a4 : 0 ≤ -1 * (1 / r) + ep 0 * (1 / r ^ 2) + -KK 1 0 (r ^ 2) + -cc 2 + 1 / 6 * VV 1 (r ^ 2)
  --> a5 : 0 ≤ -5 * (1 / r) + ep 1 * (1 / r ^ 2) + -KK 2 0 (r ^ 2) + -cc 3 + 1 * VV 0 (r ^ 2)
  --> a6 : 0 ≤ 5 * (1 / r) + 0 * (1 / r ^ 2) + -KK 2 1 (r ^ 2) + -cc 4 + -1 / 6 * ∑ i ∈ range 18, rc i * rexp (-ra i * r ^ 2)
  --> a7 : 0 ≤ -1 * (1 / r) + 1e-8 * (1 / r ^ 2) + ∑ i ∈ range 30, uc 0 i * rexp (-ua 0 i * r ^ 2) + uc 0 30
  --> a8 : 0 ≤ 1 * (1 / r) + 0 * (1 / r ^ 2) + ∑ i ∈ range 30, uc 1 i * rexp (-ua 1 i * r ^ 2) + uc 1 30
  rw [UUe 0 (by omega),UUe 1 (by omega),rho]
  --> ⊢ KK 0 0 (r ^ 2) + cc 0 ≤ 1 / r ∧ KK 1 1 (r ^ 2) + cc 1 ≤ 1 / r ∧ … ∧ … ∧ KK 2 1 (r ^ 2) + cc 4 + (∑ i ∈ range 18, rc i * rexp (-ra i * r ^ 2)) / 6 ≤ 5 * (1 / r) ∧ 1 / r ≤ ∑ i ∈ range 30, uc 0 i * rexp (-ua 0 i * r ^ 2) + uc 0 30 + 1e-8 * (1 / r ^ 2) ∧ -(1 / r) ≤ ∑ i ∈ range 30, uc 1 i * rexp (-ua 1 i * r ^ 2) + uc 1 30
  refine ⟨?_,?_,?_,?_,?_,?_,?_⟩ <;> linarith
end Z
end

noncomputable section
namespace Z
open MeasureTheory Real Finset Numerics
set_option maxHeartbeats 1000000
def GI (a:ℝ) (c:Space) (f:SS) := ∫x,f x*(exp (-a*‖x-c‖^2)*f x)
lemma GIi {a:ℝ} (h:0≤a) (c) (f:SS) : Integrable fun x=>f x*(exp (-a*‖x-c‖^2)*f x) := by
  convert imul f (mu (fun x=>exp (-a*‖x-c‖^2)) f) using 2;/-> ⊢ f x✝ * (rexp (-a * ‖x✝ - c‖ ^ 2) * f x✝) = f x✝ * ((mu fun x => rexp (-a * ‖x - c‖ ^ 2)) f) x✝ -/ rw [mua (gtg h c)]
lemma GI0 (c f) : GI 0 c f=ip f f := by simp [GI,ipa]
def pb (g:ℕ) (c:Space) (i:ℕ) := prim (sha g (ps g i)) (1/(2*shw g (ps g i))) c fun d=>pd g i d
lemma bpb (g i) : bas g 3 i=pb (min g 2) (cen g (shc (min g 2) (ps (min g 2) i))) i := by
  unfold bas pb;congr 1;ext d;/-> d : Fin 3  ⊢ dg (min g 2) i 3 ↑d = pd (min g 2) i ↑d -/ simp [dg,d.2.ne]
variable [HF]
lemma OOe {g} (h:0<jS g) (f) : ip f (OO g f)=jk g/jS g*ip f (TT f)+∑t∈range (ntm g),tc g t*GI (ta g t) (cen g (tix g t/10)) f := by
  simp only [OO,ContinuousLinearMap.add_apply,ContinuousLinearMap.smul_apply,ContinuousLinearMap.sum_apply,map_add,map_sum,map_smul]
  --> ⊢ (jk g / jS g) • (ip f) (TT f) + ∑ x ∈ range (ntm g), (ip f) ((mu (trm g x)) f) = …
  congr 1;refine sc fun t k=>?_;simp only [GI,←integral_const_mul,ipa,mua (trt h k.le),trm];congr 1;ext;/-> t : ℕ;  k : t < ntm g;  x✝ : Space  ⊢ f x✝ * (tc g t * rexp (-ta g t * ‖x✝ - cen g (tix g t / 10)‖ ^ 2) * f x✝) = tc g t * (f x✝ * (rexp (-ta g t * ‖x✝ - cen g (tix g t / 10)‖ ^ 2) * f x✝)) -/ ring
lemma OO1 {g} (h:g<2) (f) : ip f (OO g f)=jk g/(33/32)*ip f (TT f)+jb g*ip f f-∑i∈range (10-g),vc (20*g+i)*GI (va (20*g+i)/(33/32)) 0 f := by
  obtain ⟨-,a,b,-⟩:=fOne g h
  --> a : jS g = 33 / 32;  b : jo g g = 1
  rw [OOe (by linarith)];simp only [show ∀c,cen g c=0 by simp [cen,cx,cz,h]]
  --> ⊢ jk g / jS g * (ip f) (TT f) + ∑ x ∈ range (ntm g), tc g x * GI (ta g x) 0 f = …
  interval_cases g <;> simp [ntm,sum_range_succ,tc,ta,tix,a,b,GI0] <;> ring
lemma chi1 {g} (h:g<2) (j) : chi g j=lc (npr g) (Yd g j) (pb g 0) := by
  simp only [chi,lc,bpb,min_eq_left h.le,show ∀c,cen g c=0 by simp [cen,cx,cz,h]]
lemma pos1 {g} (h:g<2) (f) : 0 ≤ ip f (OO g f)+∑j∈range (nro (min g 2)),wtf g j*ip (chi g j) f^2 := by
  have e:∑j∈range (nro g),wtf g j*ip (chi g j) f^2=∑t∈range 7,∑a∈range 7,∑b∈range 7,∑c∈range 7,hwt g t a b c*ip (chi g (hx g t a b c)) f^2 := by
    simp only [wtf,if_pos h,sum_mul]
    --> ⊢ ∑ x ∈ range (nro g), ∑ x_1 ∈ range 7, ∑ x_2 ∈ range 7, ∑ x_3 ∈ range 7, ∑ i ∈ range 7, (if hx g x_1 x_2 x_3 i = x then hwt g x_1 x_2 x_3 i else 0) * (ip (chi g x)) f ^ 2 = …
    rw [sum_comm];refine sc fun t T=>?_;rw [sum_comm];refine sc fun a A=>?_;rw [sum_comm];refine sc fun b B=>?_;rw [sum_comm];refine sc fun c C=>?_
    --> t : ℕ;  T : t < 7;  a : ℕ;  A : a < 7;  b : ℕ;  B : b < 7;  c : ℕ;  C : c < 7
    --> ⊢ ∑ x ∈ range (nro g), (if hx g t a b c = x then hwt g t a b c else 0) * (ip (chi g x)) f ^ 2 = …
    simp [(fHer g h t T a A b B c C).1]
  have k (t) (T:t<7) : hc g t*(hw g t*(hn g t+3/2)-3/2*ha g t+hq g t)*GI (ha g t) 0 f+ -(hc g t*hq g t)*GI (49/50*ha g t) 0 f≤hc g t*ip f (TT f)+∑a∈range 7,∑b∈range 7,∑c∈range 7,hwt g t a b c*ip (chi g (hx g t a b c)) f^2 := by
    obtain ⟨n,p,q,r⟩:=fOsc g h t T
    --> n : hn g t ≤ 7;  p : 0 < ha g t;  q : ha g t ≤ hw g t;  r : 0 ≤ hc g t
    have:=mul_le_mul_of_nonneg_left (osc2 p q (hn g t) ((range 7×ˢrange 7×ˢrange 7).image fun x=>![x.1,x.2.1,x.2.2]) (fun m k=>by
      --> m : Fin 3 → ℕ;  k : m ∉ image (fun x => ![x.1, x.2.1, x.2.2]) (range 7 ×ˢ range 7 ×ˢ range 7)
      --> ⊢ hn g t ≤ m 0 + m 1 + m 2
      contrapose! k;exact mem_image.2 ⟨(m 0,m 1,m 2),by simp;omega,by ext d;fin_cases d <;> rfl⟩) f) r
    have u (a) (h:0≤a) : ip f (mu (ga a) f)=GI a 0 f := by simp [ipa,GI,mua (gat h),ga]
    rw [u _ p.le,u _ (by positivity),sum_image (by intro a _ b _;simp [Prod.ext_iff])] at this
    refine le_trans (le_of_eq (by unfold hq;ring)) (this.trans_eq ?_)
    --> ⊢ hc g t * ((ip f) (TT f) + ∑ x ∈ range 7 ×ˢ range 7 ×ˢ range 7, hw g t * ↑(hn g t - (![x.1, x.2.1, x.2.2] 0 + ![x.1, x.2.1, x.2.2] 1 + ![x.1, x.2.1, x.2.2] 2)) / hnm (hw g t) ![x.1, x.2.1, x.2.2] * (ip (prim ((hw g t + ha g t) / 2) (1 / (2 * hw g t)) 0 ![x.1, x.2.1, x.2.2])) f ^ 2) = …
    rw [mul_add];simp only [sum_product,mul_sum];congr 1;refine sc fun a A=>sc fun b B=>sc fun c C=>?_
    --> a : ℕ;  A : a < 7;  b : ℕ;  B : b < 7;  c : ℕ;  C : c < 7
    --> ⊢ hc g t * (hw g t * ↑(hn g t - (![a, b, c] 0 + ![a, b, c] 1 + ![a, b, c] 2)) / hnm (hw g t) ![a, b, c] * (ip (prim ((hw g t + ha g t) / 2) (1 / (2 * hw g t)) 0 ![a, b, c])) f ^ 2) = …
    rcases (fHer g h t T a A b B c C).2 with z|⟨z,a1,a2,a3,a4,a5,y⟩
    --> z : hn g t ≤ a + b + c
    · simp [hwt,Nat.sub_eq_zero_of_le z]
    --> z : hp g t a b c < npr g;  a1 : sha g (ps g (hp g t a b c)) = (hw g t + ha g t) / 2
    --> a2 : shw g (ps g (hp g t a b c)) = hw g t;  a3 : pd g (hp g t a b c) 0 = a
    --> a4 : pd g (hp g t a b c) 1 = b;  a5 : pd g (hp g t a b c) 2 = c
    --> y : ∀ i < npr g, Yd g (hx g t a b c) i = ↑(if i = hp g t a b c then 1 else 0)
    have:chi g (hx g t a b c)=prim ((hw g t+ha g t)/2) (1/(2*hw g t)) 0 ![a,b,c] := by
      rw [chi1 h,lc,sum_eq_single_of_mem _ (mem_range.2 z) fun i I n=>by simp [y i (mem_range.1 I),n],y _ z]
      --> ⊢ ↑(if hp g t a b c = hp g t a b c then 1 else 0) • pb g 0 (hp g t a b c) = …
      simp [pb,a1,a2];congr 1;ext d;/-> d : Fin 3  ⊢ pd g (hp g t a b c) ↑d = ![a, b, c] d -/ fin_cases d <;> assumption
    rw [this];simp [hwt,hnm,Fin.prod_univ_three,-mul_eq_mul_right_iff];ring
  have s:=sl k;rw [sum_add_distrib (f:=fun t=>hc g t*ip f (TT f)),←sum_mul] at s
  --> s : ∑ i ∈ range 7, (hc g i * (hw g i * (↑(hn g i) + 3 / 2) - 3 / 2 * ha g i + hq g i) * GI (ha g i) 0 f + -(hc g i * hq g i) * GI (49 / 50 * ha g i) 0 f) ≤ (∑ i ∈ range 7, hc g i) * (ip f) (TT f) + ∑ x ∈ range 7, ∑ a ∈ range 7, ∑ b ∈ range 7, ∑ c ∈ range 7, hwt g x a b c * (ip (chi g (hx g x a b c))) f ^ 2
  have v (i) (I:i∈range (10-g)) := (GIi (a:=va (20*g+i)/(33/32)) (by have:=(fV (20*g+i) (by simp at I;omega)).2;positivity) 0 f).const_mul (vc (20*g+i))
  --> v : ∀ i ∈ range (10 - g), Integrable (fun x => vc (20 * g + i) * (f x * (rexp (-(va (20 * g + i) / (33 / 32)) * ‖x - 0‖ ^ 2) * f x))) volume
  have w1 (t) (T:t∈range 7) := (GIi (fOsc g h t (mem_range.1 T)).2.1.le 0 f).const_mul (hc g t*(hw g t*(hn g t+3/2)-3/2*ha g t+hq g t))
  --> w1 : ∀ t ∈ range 7, Integrable (fun x => hc g t * (hw g t * (↑(hn g t) + 3 / 2) - 3 / 2 * ha g t + hq g t) * (f x * (rexp (-ha g t * ‖x - 0‖ ^ 2) * f x))) volume
  have w2 (t) (T:t∈range 7) := (GIi (a:=49/50*ha g t) (by linarith [(fOsc g h t (mem_range.1 T)).2.1]) 0 f).const_mul (-(hc g t*hq g t))
  --> w2 : ∀ t ∈ range 7, Integrable (fun x => -(hc g t * hq g t) * (f x * (rexp (-(49 / 50 * ha g t) * ‖x - 0‖ ^ 2) * f x))) volume
  have w (t T):=(w1 t T).fun_add (w2 t T)
  --> w : ∀ t ∈ range 7, Integrable (fun i => hc g t * (hw g t * (↑(hn g t) + 3 / 2) - 3 / 2 * ha g t + hq g t) * (f i * (rexp (-ha g t * ‖i - 0‖ ^ 2) * f i)) + -(hc g t * hq g t) * (f i * (rexp (-(49 / 50 * ha g t) * ‖i - 0‖ ^ 2) * f i))) volume
  have z:=(imul f f).const_mul (jb g)
  --> z : Integrable (fun x => jb g * (f x * f x)) volume
  have m:=integral_mono_ae (integrable_finset_sum _ v) (z.fun_add (integrable_finset_sum _ w)) (by
    --> ⊢ (fun a => ∑ i ∈ range (10 - g), vc (20 * g + i) * (f a * (rexp (-(va (20 * g + i) / (33 / 32)) * ‖a - 0‖ ^ 2) * f a))) ≤ᵐ[volume] fun i => jb g * (f i * f i) + ∑ i_1 ∈ range 7, (hc g i_1 * (hw g i_1 * (↑(hn g i_1) + 3 / 2) - 3 / 2 * ha g i_1 + hq g i_1) * (f i * (rexp (-ha g i_1 * ‖i - 0‖ ^ 2) * f i)) + -(hc g i_1 * hq g i_1) * (f i * (rexp (-(49 / 50 * ha g i_1) * ‖i - 0‖ ^ 2) * f i)))
    filter_upwards [Measure.ae_ne volume (0:Space)] with x n
    --> x : Space;  n : x ≠ 0
    --> ⊢ ∑ i ∈ range (10 - g), vc (20 * g + i) * (f x * (rexp (-(va (20 * g + i) / (33 / 32)) * ‖x - 0‖ ^ 2) * f x)) ≤ jb g * (f x * f x) + ∑ i ∈ range 7, (hc g i * (hw g i * (↑(hn g i) + 3 / 2) - 3 / 2 * ha g i + hq g i) * (f x * (rexp (-ha g i * ‖x - 0‖ ^ 2) * f x)) + -(hc g i * hq g i) * (f x * (rexp (-(49 / 50 * ha g i) * ‖x - 0‖ ^ 2) * f x)))
    have:=mul_nonneg (pO g h (q:=‖x‖^2) (by positivity)) (sq_nonneg (f x))
    --> this : 0 ≤ (jb g - VV g (‖x‖ ^ 2 / (33 / 32)) + ∑ t ∈ range 7, (hc g t * (hw g t * (↑(hn g t) + 3 / 2) - 3 / 2 * ha g t + hq g t) * rexp (-ha g t * ‖x‖ ^ 2) + -(hc g t * hq g t) * rexp (-(49 / 50 * ha g t) * ‖x‖ ^ 2))) * f x ^ 2
    have e (a b:ℝ) : a*(f x*(b*f x))=a*b*f x^2 := by ring
    simp only [e,←add_mul,←sum_mul,sub_zero]
    --> ⊢ (∑ i ∈ range (10 - g), vc (20 * g + i) * rexp (-(va (20 * g + i) / (33 / 32)) * ‖x‖ ^ 2)) * f x ^ 2 ≤ jb g * (f x * f x) + (∑ i ∈ range 7, (… * rexp (-ha g i * ‖x‖ ^ 2) + -(hc g i * hq g i) * rexp (-(49 / 50 * ha g i) * ‖x‖ ^ 2))) * f x ^ 2
    simp only [VV,show ∀a q:ℝ,-a*(q/(33/32))= -(a/(33/32))*q by intros;ring] at this;/-> this : 0 ≤ (jb g - ∑ x_1 ∈ range (10 - g), vc (20 * g + x_1) * rexp (-(va (20 * g + x_1) / (33 / 32)) * ‖x‖ ^ 2) + …) * f x ^ 2 -/ linarith)
  --> m : ∫ (x : Space), ∑ i ∈ range (10 - g), vc (20 * g + i) * (f x * (rexp (-(va (20 * g + i) / (33 / 32)) * ‖x - 0‖ ^ 2) * f x)) ≤ ∫ (x : Space), jb g * (f x * f x) + ∑ i ∈ range 7, (hc g i * (hw g i * (↑(hn g i) + 3 / 2) - 3 / 2 * ha g i + hq g i) * (f x * (rexp (-ha g i * ‖x - 0‖ ^ 2) * f x)) + -(hc g i * hq g i) * (f x * (rexp (-(49 / 50 * ha g i) * ‖x - 0‖ ^ 2) * f x)))
  rw [integral_add z (integrable_finset_sum _ w),integral_finset_sum _ v,integral_finset_sum _ w,sum_congr rfl fun t T=>integral_add (w1 t T) (w2 t T)] at m
  --> m : ∑ i ∈ range (10 - g), ∫ (a : Space), vc (20 * g + i) * (f a * (rexp (-(va (20 * g + i) / (33 / 32)) * ‖a - 0‖ ^ 2) * f a)) ≤ (∫ (a : Space), jb g * (f a * f a)) + ∑ t ∈ range 7, (∫ (a : Space), hc g t * (hw g t * (↑(hn g t) + 3 / 2) - 3 / 2 * ha g t + hq g t) * (f a * (rexp (-ha g t * ‖a - 0‖ ^ 2) * f a)) ∂volume + ∫ (a : Space), -(hc g t * hq g t) * (f a * (rexp (-(49 / 50 * ha g t) * ‖a - 0‖ ^ 2) * f a)) ∂volume)
  simp only [integral_const_mul] at m
  --> m : ∑ x ∈ range (10 - g), vc (20 * g + x) * ∫ (a : Space), f a * (rexp (-(va (20 * g + x) / (33 / 32)) * ‖a - 0‖ ^ 2) * f a) ≤ (jb g * ∫ (a : Space), f a * f a) + ∑ x ∈ range 7, (hc g x * (hw g x * (↑(hn g x) + 3 / 2) - 3 / 2 * ha g x + hq g x) * ∫ (a : Space), f a * (rexp (-ha g x * ‖a - 0‖ ^ 2) * f a) ∂volume + -(hc g x * hq g x) * ∫ (a : Space), f a * (rexp (-(49 / 50 * ha g x) * ‖a - 0‖ ^ 2) * f a) ∂volume)
  rw [min_eq_left h.le,e,OO1 h,ipa f f];unfold GI at *
  --> k : ∀ t < 7, (… * ∫ (x : Space), f x * (rexp (-ha g t * ‖x - 0‖ ^ 2) * f x)) + -(hc g t * hq g t) * ∫ (x : Space), f x * (rexp (-(49 / 50 * ha g t) * ‖x - 0‖ ^ 2) * f x) ≤ …
  --> s : ∑ i ∈ range 7, ((… * ∫ (x : Space), f x * (rexp (-ha g i * ‖x - 0‖ ^ 2) * f x)) + -(hc g i * hq g i) * ∫ (x : Space), f x * (rexp (-(49 / 50 * ha g i) * ‖x - 0‖ ^ 2) * f x)) ≤ …
  --> ⊢ 0 ≤ ((jk g / (33 / 32) * (ip f) (TT f) + jb g * ∫ (x : Space), f x * f x) - ∑ i ∈ range (10 - g), vc (20 * g + i) * ∫ (x : Space), f x * (rexp (-(va (20 * g + i) / (33 / 32)) * ‖x - 0‖ ^ 2) * f x)) + ∑ t ∈ range 7, ∑ a ∈ range 7, ∑ b ∈ range 7, ∑ c ∈ range 7, hwt g t a b c * (ip (chi g (hx g t a b c))) f ^ 2
  have:=mul_le_mul_of_nonneg_right (fOne g h).1 (TTp f);/-> this : (∑ t ∈ range 7, hc g t) * (ip f) (TT f) ≤ jk g / (33 / 32) * (ip f) (TT f) -/ linarith
lemma st1 (g) (h:g<2) (c f) {S} (s:0<S) (s':S≤33/32) : 0≤jk g/(33/32)*ip f (TT f)+(jb g+jt g)*ip f f-∑i∈range (10-g),vc (20*g+i)*GI (va (20*g+i)/S) c f+∑j∈range 9,ip (lc 29 (Yd g j) (pb g c)) f^2 := by
  obtain ⟨-,a,-,t,n,m,y⟩:=fOne g h
  --> a : jS g = 33 / 32;  t : 0 < jt g;  n : 9 ≤ nro g;  m : 29 ≤ npr g
  --> y : ∀ j < 9, ∀ i < npr g, i < 29 ∨ Yd g j i = 0
  obtain ⟨v,p,-,q⟩:=jobs g (by linarith) (by interval_cases g;exacts [fJ.1,fJ.2]) (pos1 h)
  --> v : ℕ → SS;  p : g < 2 → PSD (nro (min g 2)) fun a b => (if a = b then jt g else 0) - (ip (v a)) (v b)
  --> q : ∀ (f : SS), 0 ≤ (ip f) ((OO g) f) + ∑ j ∈ range (nro (min g 2)), wo g j * (ip (chi g j)) f ^ 2 + ∑ a ∈ range (nro (min g 2)), (ip (v a)) f ^ 2
  obtain ⟨F,e⟩:∃F:SS,⇑F=fun x=>f (x+c):=⟨f.compSubConstCLM ℝ (-c),by ext;/-> ⊢ ((SchwartzMap.compSubConstCLM ℝ (-c)) f) x✝ = f (x✝ + c) -/ simp⟩
  have b:=bess ip ips ipp t v (p h) F
  --> b : ∑ a ∈ range (nro (min g 2)), (ip (v a)) F ^ 2 ≤ jt g * (ip F) F
  have q:=q F
  --> q : 0 ≤ (ip F) ((OO g) F) + ∑ j ∈ range (nro (min g 2)), wo g j * (ip (chi g j)) F ^ 2 + ∑ a ∈ range (nro (min g 2)), (ip (v a)) F ^ 2
  have e1 (a) : GI a 0 F=GI a c f := by symm;rw [GI,←integral_add_right_eq_self _ c];/-> ⊢ ∫ (x : Space), f (x + c) * (rexp (-a * ‖x + c - c‖ ^ 2) * f (x + c)) ∂volume = GI a 0 F -/ simp [GI,e]
  have e2:ip F F=ip f f := by simpa only [GI0] using e1 0
  have e3:ip F (TT F)=ip f (TT f) := by
    rw [TTi,TTi];congr 2;ext d;symm;rw [ipa,←integral_add_right_eq_self _ c];/-> d : Fin 3  ⊢ ∫ (x : Space), ((D d) f) (x + c) * ((D d) f) (x + c) ∂volume = (ip ((D d) F)) ((D d) F) -/ simp only [ipa,Da,e,fderiv_comp_add_right]
  have e4 (i) : ip (pb g 0 i) F=ip (pb g c i) f := by
    unfold pb;by_cases k:0<sha g (ps g i);swap;/-> k : ¬0 < sha g (ps g i)  ⊢ (ip (prim (sha g (ps g i)) (1 / (2 * shw g (ps g i))) 0 fun d => pd g i ↑d)) F = (ip (prim (sha g (ps g i)) (1 / (2 * shw g (ps g i))) c fun d => pd g i ↑d)) f -/ simp [prim,k]
    --> k : 0 < sha g (ps g i)
    --> ⊢ (ip (prim (sha g (ps g i)) (1 / (2 * shw g (ps g i))) 0 fun d => pd g i ↑d)) F = (ip (prim (sha g (ps g i)) (1 / (2 * shw g (ps g i))) c fun d => pd g i ↑d)) f
    have r (s c n x) : He s c n (x+c)=He s 0 n x := by
      induction n using Nat.strong_induction_on with | _ n ih
      --> ih : ∀ m < n, He s c m (x + c) = He s 0 m x
      rcases n with _|n;simp;/-> ih : ∀ m < n + 1, He s c m (x + c) = He s 0 m x  ⊢ He s c (n + 1) (x + c) = He s 0 (n + 1) x -/ simp [Hes,ih n (by omega),ih (n-1) (by omega)]
    symm;rw [ipa,←integral_add_right_eq_self _ c];/-> ⊢ ∫ (x : Space), … (x + c) * f (x + c) ∂volume = (ip (prim (sha g (ps g i)) (1 / (2 * shw g (ps g i))) 0 fun d => pd g i ↑d)) F -/ simp [ipa,prima k,e,pol,r]
  have e5:∑j∈range (nro (min g 2)),wo g j*ip (chi g j) F^2=∑j∈range 9,ip (lc 29 (Yd g j) (pb g c)) f^2 := by
    rw [min_eq_left h.le,←sum_subset (range_mono n) (by intro j _ k;rw [mem_range] at k;simp [wo,k])];refine sc fun j J=>?_
    --> j : ℕ;  J : j < 9  ⊢ wo g j * (ip (chi g j)) F ^ 2 = (ip (lc 29 (Yd g j) (pb g c))) f ^ 2
    rw [chi1 h,lcl,←sum_subset (range_mono m) (by intro i I k;rw [mem_range] at k I;/-> i : ℕ;  I : i < npr g;  k : ¬i < 29  ⊢ Yd g j i * (ip (pb g 0 i)) F = 0 -/ simp [(y j J i I).resolve_left k])]
    --> ⊢ wo g j * (∑ x ∈ range 29, Yd g j x * (ip (pb g 0 x)) F) ^ 2 = (ip (lc 29 (Yd g j) (pb g c))) f ^ 2
    simp [wo,h,J,lcl,e4]
  rw [e5,OO1 h] at q;simp only [e1,e2,e3] at q b
  --> q : 0 ≤ jk g / (33 / 32) * (ip f) (TT f) + jb g * (ip f) f - ∑ x ∈ range (10 - g), vc (20 * g + x) * GI (va (20 * g + x) / (33 / 32)) c f + ∑ j ∈ range 9, (ip (lc 29 (Yd g j) (pb g c))) f ^ 2 + …
  --> b : ∑ a ∈ range (nro (min g 2)), (ip (v a)) F ^ 2 ≤ jt g * (ip f) f
  have:∑i∈range (10-g),vc (20*g+i)*GI (va (20*g+i)/S) c f≤∑i∈range (10-g),vc (20*g+i)*GI (va (20*g+i)/(33/32)) c f := sl fun i I=>by
    --> i : ℕ;  I : i < 10 - g
    --> ⊢ vc (20 * g + i) * GI (va (20 * g + i) / S) c f ≤ vc (20 * g + i) * GI (va (20 * g + i) / (33 / 32)) c f
    obtain ⟨a,b⟩:=fV (20*g+i) (by omega)
    --> a : 0 ≤ vc (20 * g + i);  b : 0 < va (20 * g + i)
    refine mul_le_mul_of_nonneg_left (integral_mono (GIi (by positivity) ..) (GIi (by positivity) ..) fun x=>?_) a
    --> x : Space
    --> ⊢ f x * (rexp (-(va (20 * g + i) / S) * ‖x - c‖ ^ 2) * f x) ≤ f x * (rexp (-(va (20 * g + i) / (33 / 32)) * ‖x - c‖ ^ 2) * f x)
    simp only [mul_left_comm (f x),←sq,neg_mul];/-> ⊢ rexp (-(va (20 * g + i) / S * ‖x - c‖ ^ 2)) * f x ^ 2 ≤ rexp (-(va (20 * g + i) / (33 / 32) * ‖x - c‖ ^ 2)) * f x ^ 2 -/ gcongr
  linarith
lemma pos2 {g} (h:2≤g) (k:g<njob) (f) : 0 ≤ ip f (OO g f)+∑j∈range (nro (min g 2)),wtf g j*ip (chi g j) f^2 := by
  obtain ⟨s,s',o0,o1,a,b,-⟩:=(fJobs g k).resolve_left (by omega)
  --> s : 0 < jS g;  s' : jS g ≤ 33 / 32;  o0 : 0 ≤ jo g 0;  o1 : 0 ≤ jo g 1
  --> a : 2 * jo g 0 * jk 0 + jo g 1 * jk 1 ≤ jk g / jS g * (33 / 32)
  --> b : 2 * jo g 0 * (jb 0 + jt 0) + jo g 1 * (jb 1 + jt 1) ≤ jb g
  obtain ⟨n,r,l⟩:=fLink
  --> n : npr 2 = 87;  r : nro 2 = 27
  --> l : ∀ c < 3, ∀ i < 29, sha 2 (ps 2 (29 * c + i)) = sha (c / 2) (ps (c / 2) i) ∧ shw 2 (ps 2 (29 * c + i)) = shw (c / 2) (ps (c / 2) i) ∧ shc 2 (ps 2 (29 * c + i)) = c ∧ (∀ d < 3, pd 2 (29 * c + i) d = pd (c / 2) i d) ∧ ∀ e < 3, ∀ j < 9, Yd 2 (9 * e + j) (29 * c + i) = if c = e then Yd (c / 2) j i else 0
  have sp (n) (F:ℕ→ℝ) : ∑i∈range (n+n+n),F i=∑c∈range 3,∑i∈range n,F (n*c+i) := by rw [sum_range_add,sum_range_add];/-> ⊢ ∑ x ∈ range n, F x + ∑ x ∈ range n, F (n + x) + ∑ x ∈ range n, F (n + n + x) = … -/ simp [sum_range_succ,mul_two]
  have e:∑j∈range 27,wtf g j*ip (chi g j) f^2=∑c∈range 3,jo g (c/2)*∑j∈range 9,ip (lc 29 (Yd (c/2) j) (pb (c/2) (cen g c))) f^2 := by
    rw [sp 9];refine sc fun e E=>?_;rw [mul_sum];refine sc fun j J=>?_
    --> e : ℕ;  E : e < 3;  j : ℕ;  J : j < 9
    --> ⊢ wtf g (9 * e + j) * (ip (chi g (9 * e + j))) f ^ 2 = jo g (e / 2) * (ip (lc 29 (Yd (e / 2) j) (pb (e / 2) (cen g e)))) f ^ 2
    rw [wtf,if_neg (by omega),show (9*e+j)/18=e/2 by omega,chi,lcl,lcl,min_eq_right h,n,sp 29,sum_eq_single_of_mem e (mem_range.2 E)]
    --> ⊢ jo g (e / 2) * (∑ i ∈ range 29, Yd 2 (9 * e + j) (29 * e + i) * (ip (bas g 3 (29 * e + i))) f) ^ 2 = jo g (e / 2) * (∑ i ∈ range 29, Yd (e / 2) j i * (ip (pb (e / 2) (cen g e) i)) f) ^ 2
    · congr 2;refine sc fun i I=>?_;obtain ⟨a,b,c,d,y⟩:=l e E i I
      --> i : ℕ;  I : i < 29;  a : sha 2 (ps 2 (29 * e + i)) = sha (e / 2) (ps (e / 2) i)
      --> b : shw 2 (ps 2 (29 * e + i)) = shw (e / 2) (ps (e / 2) i);  c : shc 2 (ps 2 (29 * e + i)) = e
      --> d : ∀ d < 3, pd 2 (29 * e + i) d = pd (e / 2) i d
      --> y : ∀ e_1 < 3, ∀ j < 9, Yd 2 (9 * e_1 + j) (29 * e + i) = if e = e_1 then Yd (e / 2) j i else 0
      --> ⊢ Yd 2 (9 * e + j) (29 * e + i) * (ip (bas g 3 (29 * e + i))) f = Yd (e / 2) j i * (ip (pb (e / 2) (cen g e) i)) f
      simp [bpb,min_eq_right h,pb,a,b,c,d _ (Fin.is_lt _),y e E j J]
    --> ⊢ ∀ b ∈ range 3, b ≠ e → ∑ i ∈ range 29, Yd 2 (9 * e + j) (29 * b + i) * (ip (bas g 3 (29 * b + i))) f = 0
    intro c C z;refine sum_eq_zero fun i I=>?_;/-> c : ℕ;  C : c ∈ range 3;  z : c ≠ e;  i : ℕ;  I : i ∈ range 29  ⊢ Yd 2 (9 * e + j) (29 * c + i) * (ip (bas g 3 (29 * c + i))) f = 0 -/ simp [(l c (mem_range.1 C) i (mem_range.1 I)).2.2.2.2 e E j J,z]
  have A (c):=mul_nonneg o0 (st1 0 (by omega) (cen g c) f s s')
  --> A : ∀ (c : ℕ), 0 ≤ jo g 0 * (jk 0 / (33 / 32) * (ip f) (TT f) + (jb 0 + jt 0) * (ip f) f - ∑ i ∈ range (10 - 0), vc (20 * 0 + i) * GI (va (20 * 0 + i) / jS g) (cen g c) f + ∑ j ∈ range 9, (ip (lc 29 (Yd 0 j) (pb 0 (cen g c)))) f ^ 2)
  have B:=mul_nonneg o1 (st1 1 (by omega) (cen g 2) f s s')
  --> B : 0 ≤ jo g 1 * (jk 1 / (33 / 32) * (ip f) (TT f) + (jb 1 + jt 1) * (ip f) f - ∑ i ∈ range (10 - 1), vc (20 * 1 + i) * GI (va (20 * 1 + i) / jS g) (cen g 2) f + ∑ j ∈ range 9, (ip (lc 29 (Yd 1 j) (pb 1 (cen g 2)))) f ^ 2)
  have a:=mul_le_mul_of_nonneg_right a (TTp f)
  --> a : (2 * jo g 0 * jk 0 + jo g 1 * jk 1) * (ip f) (TT f) ≤ jk g / jS g * (33 / 32) * (ip f) (TT f)
  have b:=mul_le_mul_of_nonneg_right b (ipp f)
  --> b : (2 * jo g 0 * (jb 0 + jt 0) + jo g 1 * (jb 1 + jt 1)) * (ip f) f ≤ jb g * (ip f) f
  have d (i) (a:10 ≤ i) (b:i<20) : vc i=vc (i-10)∧va i=va (i-10) := by simpa [Nat.add_sub_cancel' a] using fDup (i-10) (by omega)
  rw [min_eq_right h,r,e,OOe s]
  --> ⊢ 0 ≤ jk g / jS g * (ip f) (TT f) + ∑ t ∈ range (ntm g), tc g t * GI (ta g t) (cen g (tix g t / 10)) f + ∑ c ∈ range 3, jo g (c / 2) * ∑ j ∈ range 9, (ip (lc 29 (Yd (c / 2) j) (pb (c / 2) (cen g c)))) f ^ 2
  simp [sum_range_succ,ntm,tc,ta,tix,show g≠0 by omega,show g≠1 by omega,GI0,d] at A B ⊢
  linarith [A 0,A 1]
end Z
end

noncomputable section
namespace Z
open MeasureTheory Real Finset Numerics
set_option maxHeartbeats 1000000
section
variable {E:Type} [NormedAddCommGroup E] [NormedSpace ℝ E]
structure Sm (f:E→ℝ) : Prop where
  d : ContDiff ℝ (⊤:ℕ∞) f
  k : HasCompactSupport f
lemma Sm.c {f:E→ℝ} (h:Sm f) : Continuous f := h.d.continuous
lemma Sm.f {f:E→ℝ} (h:Sm f) : Differentiable ℝ f := h.d.differentiable (by simp)
lemma Sm.e {f:E→ℝ} (h:Sm f) : Continuous (fderiv ℝ f) := h.d.continuous_fderiv (by simp)
lemma Sm.i [MeasureSpace E] [OpensMeasurableSpace E] [IsFiniteMeasureOnCompacts (volume:Measure E)] {f g:E→ℝ} (h:Sm f) (c:Continuous f→ Continuous (fderiv ℝ f)→ Continuous g:=by intros;fun_prop) (z:∀x,f x=0→fderiv ℝ f x=0→ g x=0:=by intro x a b;simp [a,b]) : Integrable g :=
  (c h.c h.e).integrable_of_hasCompactSupport (.intro h.k fun x n=>z x (image_eq_zero_of_notMem_tsupport n) (fderiv_of_notMem_tsupport ℝ n))
end
lemma nd (l:Space→L[ℝ]ℝ) : ‖l‖^2=∑d,l (ee d)^2 := by
  simpa [ee] using (EuclideanSpace.basisFun (Fin 3) ℝ).norm_dual l
def En (k:ℝ) (V f:Space→ℝ) := ∫x,k/2*‖fderiv ℝ f x‖^2+V x*f x^2
lemma Eni (k:ℝ) {V f:Space→ℝ} (c:Continuous V) (h:Sm f) : Integrable fun x=>k/2*‖fderiv ℝ f x‖^2+V x*f x^2 := h.i
def Lo (Q:(Space→ℝ) → ℝ) (t:ℝ) := ∃(ι:Type) (_:Fintype ι) (g:ι→Space→ℝ),(∀i,Continuous (g i)∧Integrable fun x=>g i x^2)∧∑i,∫x,g i x^2≤t∧∀f,Sm f→0≤Q f+∑i,(∫x,g i x*f x)^2
lemma Lo.mono {Q P t s} (h:Lo Q t) (a:t≤ s) (b:∀f,Sm f→Q f≤P f) : Lo P s := by
  obtain ⟨ι,I,g,p,q,r⟩:=h;/-> ι : Type;  I : Fintype ι;  g : ι → Space → ℝ;  p : ∀ (i : ι), Continuous (g i) ∧ Integrable (fun x => g i x ^ 2) volume;  q : ∑ i, ∫ (x : Space), g i x ^ 2 ≤ t;  r : ∀ (f : Space → ℝ), Sm f → 0 ≤ Q f + ∑ i, (∫ (x : Space), g i x * f x) ^ 2 -/ exact ⟨ι,I,g,p,q.trans a,fun f h=>by linarith [r f h,b f h]⟩
lemma Lo.add {Q P t s} (h:Lo Q t) (k:Lo P s) : Lo (fun f=>Q f+P f) (t+s) := by
  obtain ⟨ι,I,g,p,q,r⟩:=h;obtain ⟨κ,J,G,a,b,c⟩:=k
  --> ι : Type;  I : Fintype ι;  g : ι → Space → ℝ
  --> p : ∀ (i : ι), Continuous (g i) ∧ Integrable (fun x => g i x ^ 2) volume
  --> q : ∑ i, ∫ (x : Space), g i x ^ 2 ≤ t
  --> r : ∀ (f : Space → ℝ), Sm f → 0 ≤ Q f + ∑ i, (∫ (x : Space), g i x * f x) ^ 2;  κ : Type
  --> J : Fintype κ;  G : κ → Space → ℝ
  --> a : ∀ (i : κ), Continuous (G i) ∧ Integrable (fun x => G i x ^ 2) volume
  --> b : ∑ i, ∫ (x : Space), G i x ^ 2 ≤ s
  --> c : ∀ (f : Space → ℝ), Sm f → 0 ≤ P f + ∑ i, (∫ (x : Space), G i x * f x) ^ 2
  exact ⟨ι⊕κ,inferInstance,Sum.elim g G,Sum.rec p a,by simp;linarith,fun f h=>by simp;/-> f : Space → ℝ;  h : Sm f  ⊢ 0 ≤ Q f + P f + (∑ a₁, (∫ (x : Space), g a₁ x * f x) ^ 2 + ∑ a₂, (∫ (x : Space), G a₂ x * f x) ^ 2) -/ linarith [r f h,c f h]⟩
lemma Lo.smul {Q t} (h:Lo Q t) {c:ℝ} (a:0≤c) : Lo (fun f=>c*Q f) (c*t) := by
  obtain ⟨ι,I,g,p,q,r⟩:=h;refine ⟨ι,I,fun i x=>√c*g i x,?_⟩
  --> ι : Type;  I : Fintype ι;  g : ι → Space → ℝ
  --> p : ∀ (i : ι), Continuous (g i) ∧ Integrable (fun x => g i x ^ 2) volume
  --> q : ∑ i, ∫ (x : Space), g i x ^ 2 ≤ t
  --> r : ∀ (f : Space → ℝ), Sm f → 0 ≤ Q f + ∑ i, (∫ (x : Space), g i x * f x) ^ 2
  --> ⊢ (∀ (i : ι), Continuous ((fun i x => √c * g i x) i) ∧ Integrable (fun x => (fun i x => √c * g i x) i x ^ 2) volume) ∧ ∑ i, ∫ (x : Space), (fun i x => √c * g i x) i x ^ 2 ≤ c * t ∧ ∀ (f : Space → ℝ), Sm f → 0 ≤ (fun f => c * Q f) f + ∑ i, (∫ (x : Space), (fun i x => √c * g i x) i x * f x) ^ 2
  simp only [mul_pow,mul_assoc,integral_const_mul,sq_sqrt a,←mul_sum,←mul_add]
  --> ⊢ (∀ (i : ι), (Continuous fun x => √c * g i x) ∧ Integrable (fun x => c * g i x ^ 2) volume) ∧ c * ∑ i, ∫ (a : Space), g i a ^ 2 ≤ c * t ∧ ∀ (f : Space → ℝ), Sm f → 0 ≤ c * (Q f + ∑ i, (∫ (a : Space), g i a * f a) ^ 2)
  exact ⟨fun i=>⟨(p i).1.const_mul _,(p i).2.const_mul _⟩,by gcongr,fun f h=>mul_nonneg a (r f h)⟩
lemma Lo.mul {Q t} (h:Lo Q t) {u:Space→ℝ} (a:ContDiff ℝ (⊤:ℕ∞) u) (b:∀x,u x^2≤1) : Lo (fun f=>Q fun x=>u x*f x) t := by
  obtain ⟨ι,I,g,p,q,r⟩:=h
  --> ι : Type;  I : Fintype ι;  g : ι → Space → ℝ
  --> p : ∀ (i : ι), Continuous (g i) ∧ Integrable (fun x => g i x ^ 2) volume
  --> q : ∑ i, ∫ (x : Space), g i x ^ 2 ≤ t
  --> r : ∀ (f : Space → ℝ), Sm f → 0 ≤ Q f + ∑ i, (∫ (x : Space), g i x * f x) ^ 2
  have l (i x) : (g i x*u x)^2≤g i x^2 := by nlinarith [b x,sq_nonneg (g i x)]
  have c (i):=(p i).1.mul a.continuous
  --> c : ∀ (i : ι), Continuous (g i * u)
  have m (i) : Integrable fun x=>(g i x*u x)^2 := (p i).2.mono' ((c i).pow 2).aestronglyMeasurable (.of_forall fun x=>by rw [norm_of_nonneg (sq_nonneg _)];/-> i : ι;  x : Space  ⊢ (g i x * u x) ^ 2 ≤ g i x ^ 2 -/ apply l)
  exact ⟨ι,I,fun i x=>g i x*u x,fun i=>⟨c i,m i⟩,(sum_le_sum fun i _=>integral_mono (m i) (p i).2 (l i)).trans q,fun f h=>by simpa only [mul_assoc] using r (fun x=>u x*f x) ⟨a.mul h.d,h.k.mul_left⟩⟩
structure Low (k:ℝ) (V:Space→ℝ) (t:ℝ) : Prop where
  c : Continuous V
  l : Lo (En k V) t
lemma Low.mono {k V t l W s} (h:Low k V t) (a:k≤l) (b:t≤ s) (c:∀x,V x≤W x) (d:Continuous W:=by fun_prop) : Low l W s :=
  ⟨d,h.l.mono b fun f F=>integral_mono (Eni k h.c F) (Eni l d F) fun x=>by dsimp only;gcongr;/-> ⊢ V x ≤ W x -/ apply c⟩
lemma Low.add {k V t l W s} (h:Low k V t) (g:Low l W s) : Low (k+l) (fun x=>V x+W x) (t+s) :=
  ⟨h.c.add g.c,(h.l.add g.l).mono le_rfl fun f F=>le_of_eq (by unfold En;rw [←integral_add (Eni k h.c F) (Eni l g.c F)];congr 1;ext;/-> x✝ : Space  ⊢ k / 2 * ‖fderiv ℝ f x✝‖ ^ 2 + V x✝ * f x✝ ^ 2 + (l / 2 * ‖fderiv ℝ f x✝‖ ^ 2 + W x✝ * f x✝ ^ 2) = (k + l) / 2 * ‖fderiv ℝ f x✝‖ ^ 2 + (fun x => V x + W x) x✝ * f x✝ ^ 2 -/ ring)⟩
lemma Low.smul {k V t c} (h:Low k V t) (a:0≤c) : Low (c*k) (fun x=>c*V x) (c*t) :=
  ⟨h.c.const_mul c,(h.l.smul a).mono le_rfl fun f F=>le_of_eq (by unfold En;rw [←integral_const_mul];congr 1;ext;/-> x✝ : Space  ⊢ c * (k / 2 * ‖fderiv ℝ f x✝‖ ^ 2 + V x✝ * f x✝ ^ 2) = c * k / 2 * ‖fderiv ℝ f x✝‖ ^ 2 + (fun x => c * V x) x✝ * f x✝ ^ 2 -/ ring)⟩
lemma Low.map {k V t S} (h:Low k V t) (K:0≤k) (e:Space≃ₜSpace) (m:MeasurePreserving e) (d:ContDiff ℝ (⊤:ℕ∞) e) (b:∀x,‖fderiv ℝ e x‖^2≤S) : Low (k*S) (fun x=>V (e.symm x)) t := by
  obtain ⟨c,ι,I,g,p,q,r⟩:=h
  --> c : Continuous V;  ι : Type;  I : Fintype ι;  g : ι → Space → ℝ
  --> p : ∀ (i : ι), Continuous (g i) ∧ Integrable (fun x => g i x ^ 2) volume
  --> q : ∑ i, ∫ (x : Space), g i x ^ 2 ≤ t
  --> r : ∀ (f : Space → ℝ), Sm f → 0 ≤ En k V f + ∑ i, (∫ (x : Space), g i x * f x) ^ 2
  have z (f:Space→ℝ):=m.integral_comp e.measurableEmbedding f
  --> z : ∀ (f : Space → ℝ), ∫ (x : Space), f (e x) ∂volume = ∫ (y : Space), f y ∂volume
  refine ⟨by fun_prop,ι,I,fun i x=>g i (e.symm x),fun i=>⟨(p i).1.comp e.symm.continuous,?_⟩,le_trans (sum_le_sum fun i _=>by rw [←z];simp) q,fun f F=>?_⟩
  --> i : ι  ⊢ Integrable (fun x => (fun i x => g i (e.symm x)) i x ^ 2) volume
  · rw [←m.integrable_comp_emb e.measurableEmbedding];/-> ⊢ Integrable ((fun x => (fun i x => g i (e.symm x)) i x ^ 2) ∘ ⇑e) volume -/ simpa [Function.comp_def] using (p i).2
  --> f : Space → ℝ;  F : Sm f
  --> ⊢ 0 ≤ En (k * S) (fun x => V (e.symm x)) f + ∑ i, (∫ (x : Space), (fun i x => g i (e.symm x)) i x * f x) ^ 2
  have G:Sm (f∘e):=⟨F.d.comp d,F.k.comp_homeomorph e⟩
  refine (r _ G).trans (add_le_add ?_ (sum_le_sum fun i _=>ge_of_eq (by rw [←z];/-> i : ι;  x✝ : i ∈ univ  ⊢ (∫ (x : Space), (fun i x => g i (e.symm x)) i (e x) * f (e x) ∂volume) ^ 2 = (∫ (x : Space), g i x * (f ∘ ⇑e) x) ^ 2 -/ simp)))
  --> ⊢ En k V (f ∘ ⇑e) ≤ En (k * S) (fun x => V (e.symm x)) f
  refine le_trans ?_ (z _).le
  --> ⊢ En k V (f ∘ ⇑e) ≤ ∫ (x : Space), k * S / 2 * ‖fderiv ℝ f (e x)‖ ^ 2 + (fun x => V (e.symm x)) (e x) * f (e x) ^ 2 ∂volume
  refine integral_mono (Eni k c G) ((m.integrable_comp_emb e.measurableEmbedding).2 (Eni (k*S) (c.comp e.symm.continuous) F)) fun x=>?_
  --> x : Space  ⊢ k / 2 * ‖fderiv ℝ (f ∘ ⇑e) x‖ ^ 2 + V x * (f ∘ ⇑e) x ^ 2 ≤ …
  have:‖fderiv ℝ (f∘e) x‖^2≤‖fderiv ℝ f (e x)‖^2*S := by
    rw [fderiv_comp x (F.f _) (d.differentiable (by simp) x)];/-> ⊢ ‖fderiv ℝ f (e x) ∘SL fderiv ℝ (⇑e) x‖ ^ 2 ≤ ‖fderiv ℝ f (e x)‖ ^ 2 * S -/ grw [ContinuousLinearMap.opNorm_comp_le,mul_pow,b]
  simp only [e.symm_apply_apply,Function.comp_apply];/-> ⊢ k / 2 * ‖fderiv ℝ (f ∘ ⇑e) x‖ ^ 2 + V x * f (e x) ^ 2 ≤ k * S / 2 * ‖fderiv ℝ f (e x)‖ ^ 2 + V x * f (e x) ^ 2 -/ nlinarith
lemma Low.iso {k V t} (h:Low k V t) (K:0≤k) (e:Space≃ₗᵢ[ℝ]Space) (c:Space) : Low k (fun x=>V (e.symm (x-c))) t := by
  have:=h.map (S:=1) K (e.toHomeomorph.trans (.addRight c)) ((measurePreserving_add_right volume c).comp e.measurePreserving) (e.contDiff.add contDiff_const) fun x=>by
    --> x : Space  ⊢ ‖fderiv ℝ (⇑(e.toHomeomorph.trans (Homeomorph.addRight c))) x‖ ^ 2 ≤ 1
    change ‖fderiv ℝ (fun x=>e x+c) x‖^2≤1
    rw [fderiv_add_const,e.fderiv];/-> ⊢ ‖↑↑e‖ ^ 2 ≤ 1 -/ exact pow_le_one₀ (norm_nonneg _) e.toLinearIsometry.norm_toContinuousLinearMap_le
  --> this : Low (k * 1) (fun x => V ((e.toHomeomorph.trans (Homeomorph.addRight c)).symm x)) t
  rw [mul_one] at this;/-> this : Low k (fun x => V ((e.toHomeomorph.trans (Homeomorph.addRight c)).symm x)) t -/ exact this
lemma cong (a b c A B C:Space) (p:‖b-a‖^2=‖B-A‖^2) (q:‖c-a‖^2=‖C-A‖^2) (r:‖c-b‖^2=‖C-B‖^2) : ∃(e:Space≃ₗᵢ[ℝ]Space) (t:Space),∀x,‖e.symm (x-t)-a‖=‖x-A‖∧‖e.symm (x-t)-b‖=‖x-B‖∧‖e.symm (x-t)-c‖=‖x-C‖ := by
  rw [sq_eq_sq₀ (norm_nonneg _) (norm_nonneg _)] at p q
  --> p : ‖b - a‖ = ‖B - A‖;  q : ‖c - a‖ = ‖C - A‖
  obtain ⟨e,h⟩:∃e:Space≃ₗᵢ[ℝ]Space,e (b-a)=B-A:=⟨_,Submodule.reflection_sub p⟩
  rw [←e.norm_map] at q
  --> q : ‖e (c - a)‖ = ‖C - A‖
  obtain ⟨f,u,v⟩:∃f:Space≃ₗᵢ[ℝ]Space,f (e (c-a))=C-A∧f (B-A)=B-A:=⟨_,Submodule.reflection_sub q,Submodule.reflection_mem_subspace_eq_self (by
    --> ⊢ B - A ∈ (ℝ ∙ (e (c - a) - (C - A)))ᗮ
    rw [Submodule.mem_orthogonal_singleton_iff_inner_right,inner_sub_left]
    --> ⊢ inner ℝ (e (c - a)) (B - A) - inner ℝ (C - A) (B - A) = 0
    rw [←sub_sub_sub_cancel_right c b a,←sub_sub_sub_cancel_right C B A,←e.norm_map,map_sub,h,norm_sub_sq_real,norm_sub_sq_real (C-A),q] at r;/-> r : ‖C - A‖ ^ 2 - 2 * inner ℝ (e (c - a)) (B - A) + ‖B - A‖ ^ 2 = ‖C - A‖ ^ 2 - 2 * inner ℝ (C - A) (B - A) + ‖B - A‖ ^ 2 -/ linarith)⟩
  rw [←h] at v
  --> v : f (e (b - a)) = e (b - a)
  have k (x y Y) (h:f (e (y-a))=Y-A) : ‖(e.trans f).symm (x-(A-f (e a)))-y‖=‖x-Y‖ := by
    rw [←(e.trans f).norm_map,←eq_sub_iff_add_eq.1 h];congr 1;simp;/-> ⊢ x - (A - f (e a)) - f (e y) = x - (f (e y) - f (e a) + A) -/ abel
  exact ⟨e.trans f,_,fun x=>⟨k _ _ _ (by simp),k _ _ _ (v.trans h),k _ _ _ u⟩⟩
lemma Low.ims {k V W t s c} (h:Low k V t) (g:Low k W s) (K:0≤k) {θ:Space→ℝ} (d:ContDiff ℝ (⊤:ℕ∞) θ) (b:∀x,‖fderiv ℝ θ x‖^2≤c) : Low k (fun x=>cos (θ x)^2*V x+sin (θ x)^2*W x+k/2*c) (t+s) := by
  have C:Continuous fun x=>cos (θ x)^2*V x+sin (θ x)^2*W x+k/2*c := by have:=h.c;have:=g.c;have:=d.continuous;/-> this✝¹ : Continuous V;  this✝ : Continuous W;  this : Continuous θ -/ fun_prop
  refine ⟨C,((h.l.mul d.cos fun _=>cos_sq_le_one _).add (g.l.mul d.sin fun _=>sin_sq_le_one _)).mono le_rfl fun f F=>?_⟩
  --> f : Space → ℝ;  F : Sm f
  --> ⊢ ((En k V fun x => cos (θ x) * f x) + En k W fun x => sin (θ x) * f x) ≤ En k … f
  have A:=Eni k h.c ⟨d.cos.mul F.d,F.k.mul_left⟩;have B:=Eni k g.c ⟨d.sin.mul F.d,F.k.mul_left⟩
  --> A : Integrable (fun x => k / 2 * ‖fderiv ℝ (fun x => cos (θ x) * f x) x‖ ^ 2 + V x * (cos (θ x) * f x) ^ 2) volume
  --> B : Integrable (fun x => k / 2 * ‖fderiv ℝ (fun x => sin (θ x) * f x) x‖ ^ 2 + W x * (sin (θ x) * f x) ^ 2) volume
  unfold En;rw [←integral_add A B];refine integral_mono (A.add B) (Eni k C F) fun x=>?_
  --> x : Space
  --> ⊢ k / 2 * ‖fderiv ℝ (fun x => cos (θ x) * f x) x‖ ^ 2 + V x * (cos (θ x) * f x) ^ 2 + (k / 2 * ‖fderiv ℝ (fun x => sin (θ x) * f x) x‖ ^ 2 + W x * (sin (θ x) * f x) ^ 2) ≤ k / 2 * ‖fderiv ℝ f x‖ ^ 2 + … x * f x ^ 2
  have T:=(d.differentiable (by simp) x).hasFDerivAt
  --> T : HasFDerivAt θ (fderiv ℝ θ x) x
  have:=mul_nonneg (mul_nonneg K (sq_nonneg (f x))) (sub_nonneg.2 (b x))
  --> this : 0 ≤ k * f x ^ 2 * (c - ‖fderiv ℝ θ x‖ ^ 2)
  dsimp only;rw [(T.cos.fun_mul (F.f x).hasFDerivAt).fderiv,(T.sin.fun_mul (F.f x).hasFDerivAt).fderiv]
  --> ⊢ k / 2 * ‖cos (θ x) • fderiv ℝ f x + f x • -sin (θ x) • fderiv ℝ θ x‖ ^ 2 + V x * (cos (θ x) * f x) ^ 2 + (k / 2 * ‖sin (θ x) • fderiv ℝ f x + f x • cos (θ x) • fderiv ℝ θ x‖ ^ 2 + W x * (sin (θ x) * f x) ^ 2) ≤ k / 2 * ‖fderiv ℝ f x‖ ^ 2 + (… + k / 2 * c) * f x ^ 2
  have z:=congrArg (·*(k/2*(‖fderiv ℝ f x‖^2+f x^2*‖fderiv ℝ θ x‖^2))) (sin_sq_add_cos_sq (θ x))
  --> z : (sin (θ x) ^ 2 + cos (θ x) ^ 2) * (k / 2 * (‖fderiv ℝ f x‖ ^ 2 + f x ^ 2 * ‖fderiv ℝ θ x‖ ^ 2)) = 1 * (k / 2 * (‖fderiv ℝ f x‖ ^ 2 + f x ^ 2 * ‖fderiv ℝ θ x‖ ^ 2))
  simp only [nd,Fin.sum_univ_three,ContinuousLinearMap.add_apply,ContinuousLinearMap.smul_apply,smul_eq_mul] at this z ⊢;linarith
lemma step : ∃σ p:ℝ→ℝ,ContDiff ℝ (⊤:ℕ∞) σ∧(∀x,HasDerivAt σ (p x) x)∧(∀x,0≤p x∧p x≤1.0001)∧(∀x≤0,σ x=0)∧∀x,1≤x→σ x=1 := by
  let b:ContDiffBump (1/2:ℝ):=⟨0.49999,1/2,by norm_num,by norm_num⟩
  have c:Continuous (b.normed volume):=b.continuous_normed
  have d (x):=(c.integral_hasStrictDerivAt 0 x).hasDerivAt
  --> d : ∀ (x : ℝ), HasDerivAt (fun u => ∫ (x : ℝ) in 0..u, b.normed volume x) (b.normed volume x) x
  have s:Function.support (b.normed volume)=Set.Ioo 0 1 := by rw [b.support_normed_eq,Real.ball_eq_Ioo];/-> ⊢ Set.Ioo (1 / 2 - b.rOut) (1 / 2 + b.rOut) = Set.Ioo 0 1 -/ norm_num [b]
  refine ⟨_,_,?_,d,fun x=>⟨b.nonneg_normed x,?_⟩,fun x h=>?_,fun x h=>?_⟩
  --> ⊢ ContDiff ℝ ↑⊤ fun u => ∫ (x : ℝ) in 0..u, b.normed volume x
  · rw [contDiff_infty_iff_deriv,funext fun x=>(d x).deriv];/-> ⊢ (Differentiable ℝ fun u => ∫ (x : ℝ) in 0..u, b.normed volume x) ∧ ContDiff ℝ (↑⊤) (b.normed volume) -/ exact ⟨fun x=>(d x).differentiableAt,b.contDiff_normed⟩
  --> x : ℝ  ⊢ b.normed volume x ≤ 1.0001
  · refine (show b.normed volume x≤1/volume.real (Metric.closedBall (1/2:ℝ) b.rIn) from div_le_div₀ zero_le_one b.le_one (by rw [Real.volume_real_closedBall b.rIn_pos.le];norm_num [b]) (b.measure_closedBall_le_integral volume)).trans ?_;rw [Real.volume_real_closedBall b.rIn_pos.le];/-> ⊢ 1 / (2 * b.rIn) ≤ 1.0001 -/ norm_num [b]
  --> x : ℝ;  h : x ≤ 0  ⊢ ∫ (x : ℝ) in 0..x, b.normed volume x = 0
  · rw [intervalIntegral.integral_congr (g:=fun _=>0)];/-> ⊢ ∫ (x : ℝ) in 0..x, 0 = 0 -/ simp
    --> ⊢ Set.EqOn (b.normed volume) (fun x => 0) (Set.uIcc 0 x)
    intro y k;rw [Set.uIcc_of_ge h] at k;apply Function.notMem_support.1;rw [s];/-> y : ℝ;  k : y ∈ Set.Icc x 0  ⊢ y ∉ Set.Ioo 0 1 -/ exact fun z=>z.1.not_ge k.2
  --> x : ℝ;  h : 1 ≤ x  ⊢ ∫ (x : ℝ) in 0..x, b.normed volume x = 1
  rw [intervalIntegral.integral_eq_integral_of_support_subset,b.integral_normed];rw [s];/-> ⊢ Set.Ioo 0 1 ⊆ Set.Ioc 0 x -/ exact fun y k=>⟨k.1,k.2.le.trans h⟩
end Z
end

noncomputable section
namespace Z
open MeasureTheory Real Finset Numerics
set_option maxHeartbeats 1000000
lemma Low.mp {k V t} (h:Low k V t) (e:Space≃ₜSpace) (m:MeasurePreserving e) (d:ContDiff ℝ (⊤:ℕ∞) e) : Lo (fun f=>∫x,k/2*‖(fderiv ℝ f x).comp (fderiv ℝ e (e.symm x))‖^2+V (e.symm x)*f x^2) t := by
  obtain ⟨c,ι,I,g,p,q,r⟩:=h
  --> c : Continuous V;  ι : Type;  I : Fintype ι;  g : ι → Space → ℝ
  --> p : ∀ (i : ι), Continuous (g i) ∧ Integrable (fun x => g i x ^ 2) volume
  --> q : ∑ i, ∫ (x : Space), g i x ^ 2 ≤ t
  --> r : ∀ (f : Space → ℝ), Sm f → 0 ≤ En k V f + ∑ i, (∫ (x : Space), g i x * f x) ^ 2
  have z (f:Space→ℝ):=m.integral_comp e.measurableEmbedding f
  --> z : ∀ (f : Space → ℝ), ∫ (x : Space), f (e x) ∂volume = ∫ (y : Space), f y ∂volume
  refine ⟨ι,I,fun i x=>g i (e.symm x),fun i=>⟨(p i).1.comp e.symm.continuous,?_⟩,le_trans (sum_le_sum fun i _=>by rw [←z];simp) q,fun f F=>?_⟩
  --> i : ι  ⊢ Integrable (fun x => (fun i x => g i (e.symm x)) i x ^ 2) volume
  · rw [←m.integrable_comp_emb e.measurableEmbedding];simpa [Function.comp_def] using (p i).2
  --> f : Space → ℝ;  F : Sm f  ⊢ 0 ≤ … f + ∑ i, (∫ (x : Space), (fun i x => g i (e.symm x)) i x * f x) ^ 2
  refine (r (f∘e) ⟨F.d.comp d,F.k.comp_homeomorph e⟩).trans (add_le_add ?_ (sum_le_sum fun i _=>ge_of_eq (by rw [←z];simp)))
  --> ⊢ En k V (f ∘ ⇑e) ≤ …
  refine le_trans ?_ (z _).le
  --> ⊢ En k V (f ∘ ⇑e) ≤ ∫ (x : Space), k / 2 * ‖fderiv ℝ f (e x) ∘SL fderiv ℝ (⇑e) (e.symm (e x))‖ ^ 2 + V (e.symm (e x)) * f (e x) ^ 2 ∂volume
  simp [En,fun x=>fderiv_comp x (F.f _) (d.differentiable (by simp) x)]
lemma shear {k V t} (h:Low k V t) {u:Space→ℝ} (d:ContDiff ℝ (⊤:ℕ∞) u) (e:Space) (i:∀x (r:ℝ),u (x+r•e)=u x) : Lo (fun f=>∫x,k/2*‖fderiv ℝ f x+fderiv ℝ f x e•fderiv ℝ u x‖^2+V (x-u x•e)*f x^2) t := by
  have j (x) (r:ℝ) : u (x-r•e)=u x := by rw [←i _ r];/-> ⊢ u (x - r • e + r • e) = u x -/ simp
  have c:=d.continuous
  --> c : Continuous u
  have U (x):=(d.differentiable (by simp) x).hasFDerivAt
  --> U : ∀ (x : Space), HasFDerivAt u (fderiv ℝ u x) x
  let E:Space≃ₜSpace:={toFun:=fun x=>x+u x•e,invFun:=fun x=>x-u x•e,left_inv:=fun x=>by simp [i],right_inv:=fun x=>by simp [j],continuous_toFun:=by fun_prop,continuous_invFun:=by fun_prop}
  have F (x) : HasFDerivAt E (.id ℝ Space+(fderiv ℝ u x).smulRight e) x := (hasFDerivAt_id x).add ((U x).smul_const e)
  have z (x) : fderiv ℝ u x e=0 := by rw [←(U x).differentiableAt.lineDeriv_eq_fderiv];/-> ⊢ lineDeriv ℝ u x e = 0 -/ simp [lineDeriv,i]
  have dt (x) : (ContinuousLinearMap.id ℝ Space+(fderiv ℝ u x).smulRight e).det=1 := (LinearMap.transvection.det (fderiv ℝ u x).toLinearMap e).trans (by simp [z])
  refine (h.mp E ⟨E.measurable,?_⟩ (contDiff_id.add (d.smul contDiff_const))).mono le_rfl fun f _=>le_of_eq ?_
  --> ⊢ Measure.map (⇑E) volume = volume
  · ext s S;rw [Measure.map_apply E.measurable S]
    --> s : Set Space;  S : MeasurableSet s  ⊢ volume (⇑E ⁻¹' s) = volume s
    simpa [dt] using lintegral_abs_det_fderiv_eq_addHaar_image volume (E.measurable S) (fun x _=>(F x).hasFDerivWithinAt) E.injective.injOn
  --> f : Space → ℝ;  x✝ : Sm f
  --> ⊢ ∫ (x : Space), k / 2 * ‖fderiv ℝ f x ∘SL fderiv ℝ (⇑E) (E.symm x)‖ ^ 2 + V (E.symm x) * f x ^ 2 = …
  congr 1;ext x;rw [(F _).fderiv]
  --> x : Space
  --> ⊢ k / 2 * ‖fderiv ℝ f x ∘SL (ContinuousLinearMap.id ℝ Space + (fderiv ℝ u (E.symm x)).smulRight e)‖ ^ 2 + V (E.symm x) * f x ^ 2 = …
  have:fderiv ℝ u (E.symm x)=fderiv ℝ u x := by change fderiv ℝ u (x-u x•e)=_;rw [←fderiv_comp_sub];/-> ⊢ fderiv ℝ (fun x_1 => u (x_1 - u x • e)) x = fderiv ℝ u x -/ simp only [j]
  rw [this];congr 4;ext;/-> ⊢ (fderiv ℝ f x ∘SL (ContinuousLinearMap.id ℝ Space + (fderiv ℝ u x).smulRight e)) x✝ = (fderiv ℝ f x + (fderiv ℝ f x) e • fderiv ℝ u x) x✝ -/ simp [mul_comm]
lemma tent : ∃η:ℝ→ℝ,ContDiff ℝ (⊤:ℕ∞) η∧(∀x y,|η x-η y|≤1.0001*|x-y|)∧η 0=1∧∀x,1≤|x|→η x=0 := by
  obtain ⟨σ,p,d,h,b,l,r⟩:=step
  --> σ p : ℝ → ℝ;  d : ContDiff ℝ (↑⊤) σ;  h : ∀ (x : ℝ), HasDerivAt σ (p x) x
  --> b : ∀ (x : ℝ), 0 ≤ p x ∧ p x ≤ 1.0001;  l : ∀ x ≤ 0, σ x = 0;  r : ∀ (x : ℝ), 1 ≤ x → σ x = 1
  have m:=monotone_of_hasDerivAt_nonneg h fun x=>(b x).1
  --> m : Monotone σ
  have n:=monotone_of_hasDerivAt_nonneg (fun x=>((hasDerivAt_id' x).const_mul 1.0001).fun_sub (h x)) fun x=>by simpa using (b x).2
  --> n : Monotone fun i => 1.0001 * i - σ i
  refine ⟨fun x=>σ (x+1)-σ x,by fun_prop,fun x y=>?_,by simp [l,r],fun x k=>?_⟩
  --> x y : ℝ  ⊢ |(fun x => σ (x + 1) - σ x) x - (fun x => σ (x + 1) - σ x) y| ≤ 1.0001 * |x - y|
  · have k (x y) (a:x≤y) := (⟨m a,n a,m (add_le_add_left a 1),n (add_le_add_left a 1)⟩:_∧_∧_∧_)
    --> k : ∀ (x y : ℝ), x ≤ y → σ x ≤ σ y ∧ (fun i => 1.0001 * i - σ i) x ≤ (fun i => 1.0001 * i - σ i) y ∧ σ (x + 1) ≤ σ (y + 1) ∧ (fun i => 1.0001 * i - σ i) (x + 1) ≤ (fun i => 1.0001 * i - σ i) (y + 1)
    dsimp only at k ⊢
    --> k : ∀ (x y : ℝ), x ≤ y → σ x ≤ σ y ∧ 1.0001 * x - σ x ≤ 1.0001 * y - σ y ∧ σ (x + 1) ≤ σ (y + 1) ∧ 1.0001 * (x + 1) - σ (x + 1) ≤ 1.0001 * (y + 1) - σ (y + 1)
    --> ⊢ |σ (x + 1) - σ x - (σ (y + 1) - σ y)| ≤ 1.0001 * |x - y|
    rcases le_total x y with a|a <;> obtain ⟨_,_,_,_⟩:=k _ _ a <;> refine abs_le.2 ⟨?_,?_⟩ <;> linarith [le_abs_self (x-y),neg_le_abs (x-y)]
  --> x : ℝ;  k : 1 ≤ |x|  ⊢ (fun x => σ (x + 1) - σ x) x = 0
  dsimp only;rcases le_abs.1 k with k|k
  --> k : 1 ≤ x  ⊢ σ (x + 1) - σ x = 0
  · rw [r x k,r _ (by linarith),sub_self]
  --> k : 1 ≤ -x  ⊢ σ (x + 1) - σ x = 0
  rw [l x (by linarith),l _ (by linarith),sub_self]
@[fun_prop] lemma VVc (g) : Continuous (VV g) := by unfold VV;/-> ⊢ Continuous fun q => ∑ i ∈ range (10 - g), vc (20 * g + i) * rexp (-va (20 * g + i) * q) -/ fun_prop
def LS (S:ℝ) (A B C:Space) := Low (jk 6/S) fun x=>jb 6-VV 0 (‖x-A‖^2/S)-VV 0 (‖x-B‖^2/S)-VV 1 (‖x-C‖^2/S)
variable [HF]
lemma VVp (g) (h:g<2) (q) : 0≤VV g q := sum_nonneg fun i I=>mul_nonneg (fV _ (by simp at I;omega)).1 (exp_pos _).le
lemma VVm (g) (h:g<2) {p q} (k:p≤q) : VV g q≤VV g p := sl fun i I=>by
  --> ⊢ vc (20 * g + i) * rexp (-va (20 * g + i) * q) ≤ vc (20 * g + i) * rexp (-va (20 * g + i) * p)
  obtain ⟨a,b⟩:=fV (20*g+i) (by omega);simp only [neg_mul];/-> a : 0 ≤ vc (20 * g + i);  b : 0 < va (20 * g + i)  ⊢ vc (20 * g + i) * rexp (-(va (20 * g + i) * q)) ≤ vc (20 * g + i) * rexp (-(va (20 * g + i) * p)) -/ gcongr
lemma VVj (g) (h:g<2) {l:ℝ} (a:0≤l) (b:l≤1) (p q) : VV g ((1-l)*p+l*q)≤(1-l)*VV g p+l*VV g q := by
  simp only [VV,mul_sum,←sum_add_distrib];refine sl fun i I=>?_
  --> i : ℕ;  I : i < 10 - g
  --> ⊢ vc (20 * g + i) * rexp (-va (20 * g + i) * ((1 - l) * p + l * q)) ≤ (1 - l) * (vc (20 * g + i) * rexp (-va (20 * g + i) * p)) + l * (vc (20 * g + i) * rexp (-va (20 * g + i) * q))
  have:=mul_le_mul_of_nonneg_left (convexOn_exp.2 (Set.mem_univ (-va (20*g+i)*p)) (Set.mem_univ (-va (20*g+i)*q)) (sub_nonneg.2 b) a (by ring)) (fV (20*g+i) (by omega)).1
  --> this : vc (20 * g + i) * rexp ((1 - l) • (-va (20 * g + i) * p) + l • (-va (20 * g + i) * q)) ≤ vc (20 * g + i) * ((1 - l) • rexp (-va (20 * g + i) * p) + l • rexp (-va (20 * g + i) * q))
  simp only [smul_eq_mul] at this;refine le_trans (le_of_eq ?_) (this.trans_eq (by ring));congr 2;/-> this : vc (20 * g + i) * rexp ((1 - l) * (-va (20 * g + i) * p) + l * (-va (20 * g + i) * q)) ≤ vc (20 * g + i) * ((1 - l) * rexp (-va (20 * g + i) * p) + l * rexp (-va (20 * g + i) * q))  ⊢ -va (20 * g + i) * ((1 - l) * p + l * q) = (1 - l) * (-va (20 * g + i) * p) + l * (-va (20 * g + i) * q) -/ ring
lemma LS.mono {S T A B C t s} (h:LS T A B C t) (a:0<S) (b:S≤T) (c:t≤ s) : LS S A B C s :=
  Low.mono h (by have:=fFar.1;gcongr) c fun x=>by gcongr <;> exact VVm _ (by omega) (by gcongr)
lemma LS.cong {S a b c t} (h:LS S a b c t) (s:0<S) (A B C:Space) (p:‖b-a‖^2=‖B-A‖^2) (q:‖c-a‖^2=‖C-A‖^2) (r:‖c-b‖^2=‖C-B‖^2) : LS S A B C t := by
  obtain ⟨e,y,k⟩:=Z.cong a b c A B C p q r
  --> e : Space ≃ₗᵢ[ℝ] Space;  y : Space
  --> k : ∀ (x : Space), ‖e.symm (x - y) - a‖ = ‖x - A‖ ∧ ‖e.symm (x - y) - b‖ = ‖x - B‖ ∧ ‖e.symm (x - y) - c‖ = ‖x - C‖
  simpa only [k,LS] using Low.iso h (div_nonneg fFar.1 s.le) e y
lemma seg {S s l t0 t1:ℝ} {A B M e n:Space} (hS:0<S) (l0:0≤l) (l1:l≤1) (o:inner ℝ n e=0) (a:1≤|inner ℝ n (A-M)|) (b:1≤|inner ℝ n (B-M)|) (c:‖n‖^2*‖e‖^2≤3.999*s) (h0:LS (S*(1+s)) A B (M-l•e) t0) (h1:LS (S*(1+s)) A B (M-(l-1)•e) t1) : LS S A B M ((1-l)*t0+l*t1) := by
  obtain ⟨η,d,L,z,w⟩:=tent
  --> η : ℝ → ℝ;  d : ContDiff ℝ (↑⊤) η;  L : ∀ (x y : ℝ), |η x - η y| ≤ 1.0001 * |x - y|;  z : η 0 = 1
  --> w : ∀ (x : ℝ), 1 ≤ |x| → η x = 0
  have s0:0≤ s:=by nlinarith [sq_nonneg (‖n‖*‖e‖)]
  obtain ⟨u,U,i,Lu,uA,uB,uM⟩:∃u:Space→ℝ,ContDiff ℝ (⊤:ℕ∞) u∧(∀(t:ℝ) x (r:ℝ),u (x+r•t•e)=u x)∧(∀x y,|u x-u y|≤1.0001*‖n‖*‖x-y‖)∧u A=0∧u B=0∧u M=1 := by
    refine ⟨fun x=>η (inner ℝ n (x-M)),d.comp (contDiff_const.inner ℝ (by fun_prop)),by simp [inner_sub_right,inner_add_right,inner_smul_right,o],fun x y=>(L _ _).trans ?_,w _ a,w _ b,by simpa⟩
    --> x y : Space  ⊢ 1.0001 * |inner ℝ n (x - M) - inner ℝ n (y - M)| ≤ 1.0001 * ‖n‖ * ‖x - y‖
    rw [←inner_sub_right,sub_sub_sub_cancel_right,mul_assoc];/-> ⊢ 1.0001 * |inner ℝ n (x - y)| ≤ 1.0001 * (‖n‖ * ‖x - y‖) -/ grw [abs_real_inner_le_norm]
  have u1:=U.continuous;have u2:=U.continuous_fderiv (by simp)
  --> u1 : Continuous u;  u2 : Continuous (fderiv ℝ u)
  have key (y r:ℝ) (h:|y|≤1.0001*‖n‖*‖e‖*r) : l*(1-l)*y^2≤ s*r^2 := by
    have:=pow_le_pow_left₀ (abs_nonneg _) h 2;rw [sq_abs] at this
    --> this : y ^ 2 ≤ (1.0001 * ‖n‖ * ‖e‖ * r) ^ 2
    linarith [sq_nonneg ((l-1/2)*y),mul_le_mul_of_nonneg_right c (sq_nonneg r),mul_nonneg s0 (sq_nonneg r)]
  refine ⟨by fun_prop,(((shear h0 U _ (i l)).smul (sub_nonneg.2 l1)).add ((shear h1 U _ (i (l-1))).smul l0)).mono le_rfl fun f F=>?_⟩
  --> f : Space → ℝ;  F : Sm f  ⊢ (long)
  rw [←integral_const_mul,←integral_const_mul,←integral_add];rotate_left;exact F.i;/-> ⊢ Integrable (fun a => l * (jk 6 / (S * (1 + s)) / 2 * ‖fderiv ℝ f a + (fderiv ℝ f a) ((l - 1) • e) • fderiv ℝ u a‖ ^ 2 + (jb 6 - VV 0 (‖a - u a • (l - 1) • e - A‖ ^ 2 / (S * (1 + s))) - VV 0 (‖a - u a • (l - 1) • e - B‖ ^ 2 / (S * (1 + s))) - VV 1 (‖a - u a • (l - 1) • e - (M - (l - 1) • e)‖ ^ 2 / (S * (1 + s)))) * f a ^ 2)) volume -/ exact F.i
  refine integral_mono F.i F.i fun x=>?_
  --> x : Space  ⊢ (long)
  have P (g) (G:g<2) (c) : VV g (‖x-c‖^2/S)≤(1-l)*VV g (‖x-u x•l•e-(c-u c•l•e)‖^2/(S*(1+s)))+l*VV g (‖x-u x•(l-1)•e-(c-u c•(l-1)•e)‖^2/(S*(1+s))) := by
    refine (VVm g G ?_).trans (VVj g G l0 l1 _ _)
    --> ⊢ (1 - l) * … + l * … ≤ ‖x - c‖ ^ 2 / S
    have:=key ((u x-u c)*‖e‖) ‖x-c‖ (by rw [abs_mul,abs_norm];grw [Lu];/-> ⊢ 1.0001 * ‖n‖ * ‖x - c‖ * ‖e‖ ≤ 1.0001 * ‖n‖ * ‖e‖ * ‖x - c‖ -/ linarith)
    --> this : l * (1 - l) * ((u x - u c) * ‖e‖) ^ 2 ≤ s * ‖x - c‖ ^ 2
    rw [←mul_div_mul_right (‖x-c‖^2) S (c:=1+s) (by positivity),←mul_div_assoc,←mul_div_assoc,←add_div];gcongr 1
    --> ⊢ (1 - l) * … + l * … ≤ ‖x - c‖ ^ 2 * (1 + s)
    simp only [mul_pow,nsq] at this ⊢;simp at this ⊢;/-> this : l * (1 - l) * ((u x - u c) ^ 2 * (e.ofLp 0 ^ 2 + e.ofLp 1 ^ 2 + e.ofLp 2 ^ 2)) ≤ s * ((x.ofLp 0 - c.ofLp 0) ^ 2 + (x.ofLp 1 - c.ofLp 1) ^ 2 + (x.ofLp 2 - c.ofLp 2) ^ 2)  ⊢ (long) -/ linarith
  dsimp only;generalize fderiv ℝ f x=p
  --> p : Space →L[ℝ] ℝ  ⊢ (long)
  have N:‖fderiv ℝ u x‖≤1.0001*‖n‖:=norm_fderiv_le_of_lip' ℝ (by positivity) (.of_forall fun y=>Lu y x)
  generalize fderiv ℝ u x=q at N ⊢
  --> q : Space →L[ℝ] ℝ;  N : ‖q‖ ≤ 1.0001 * ‖n‖  ⊢ (long)
  have K:(1-l)*‖p+p (l•e)•q‖^2+l*‖p+p ((l-1)•e)•q‖^2≤(1+s)*‖p‖^2 := by
    have:=key (p e*‖q‖) ‖p‖ (by rw [abs_mul,abs_norm,←norm_eq_abs];grw [p.le_opNorm,N];/-> ⊢ ‖p‖ * ‖e‖ * (1.0001 * ‖n‖) ≤ 1.0001 * ‖n‖ * ‖e‖ * ‖p‖ -/ linarith)
    --> this : l * (1 - l) * (p e * ‖q‖) ^ 2 ≤ s * ‖p‖ ^ 2
    simp only [mul_pow,nd,Fin.sum_univ_three,map_smul,ContinuousLinearMap.add_apply,ContinuousLinearMap.smul_apply,smul_eq_mul] at this ⊢;linarith
  have K:=mul_le_mul_of_nonneg_left K (a:=jk 6/(S*(1+s))) (div_nonneg fFar.1 (by positivity))
  --> K : jk 6 / (S * (1 + s)) * ((1 - l) * ‖p + p (l • e) • q‖ ^ 2 + l * ‖p + p ((l - 1) • e) • q‖ ^ 2) ≤ jk 6 / (S * (1 + s)) * ((1 + s) * ‖p‖ ^ 2)
  --> ⊢ (long)
  have:=mul_le_mul_of_nonneg_right (add_le_add (add_le_add (P 0 (by omega) A) (P 0 (by omega) B)) (P 1 (by omega) M)) (sq_nonneg (f x))
  simp only [uA,uB,uM,zero_smul,one_smul,sub_zero] at this
  rw [show jk 6/S=jk 6/(S*(1+s))*(1+s) by field_simp];generalize jk 6/(S*(1+s))=k at K ⊢;/-> k : ℝ;  K : k * ((1 - l) * ‖p + p (l • e) • q‖ ^ 2 + l * ‖p + p ((l - 1) • e) • q‖ ^ 2) ≤ k * ((1 + s) * ‖p‖ ^ 2)  ⊢ (long) -/ linarith
def pt (x z:ℝ) : Space := !₂[x,0,z]
def B1:=pt 0 (DD/2)
def B2:=pt 0 (-(DD/2))
lemma jl (g) (h:2≤g) (k:g<njob) : Low (jk g/jS g) (fun x=>jb g-jo g 0*VV 0 (‖x-B1‖^2/jS g)-jo g 0*VV 0 (‖x-B2‖^2/jS g)-jo g 1*VV 1 (‖x-pt (jx g) (jz g)‖^2/jS g)) (jt g) := by
  obtain ⟨s,-,-,-,-,-,j⟩:=(fJobs g k).resolve_left (by omega)
  --> s : 0 < jS g;  j : job g = 1
  obtain ⟨v,-,t,p⟩:=jobs g s j (pos2 h k)
  --> v : ℕ → SS;  t : 2 ≤ g → ∑ a ∈ range (nro (min g 2)), (ip (v a)) (v a) ≤ jt g
  --> p : ∀ (f : SS), 0 ≤ (ip f) ((OO g) f) + ∑ j ∈ range (nro (min g 2)), wo g j * (ip (chi g j)) f ^ 2 + ∑ a ∈ range (nro (min g 2)), (ip (v a)) f ^ 2
  refine ⟨by fun_prop,Fin (nro (min g 2)),inferInstance,fun i=>v i,fun i=>⟨(v i).continuous,by simpa only [sq] using imul (v i) (v i)⟩,by simpa only [sq,sum_range,ipa] using t h,fun f F=>?_⟩
  --> f : Space → ℝ;  F : Sm f
  --> ⊢ 0 ≤ En (jk g / jS g) … f + ∑ i, (∫ (x : Space), (fun i => ⇑(v ↑i)) i x * f x) ^ 2
  obtain ⟨f,rfl⟩:∃g:SS,⇑g=f:=⟨F.k.toSchwartzMap F.d,rfl⟩
  --> ⊢ 0 ≤ En (jk g / jS g) … ⇑f + …
  refine (p f).trans_eq ?_;congr 1;swap;/-> ⊢ ∑ a ∈ range (nro (min g 2)), (ip (v a)) f ^ 2 = ∑ i, (∫ (x : Space), (fun i => ⇑(v ↑i)) i x * f x) ^ 2 -/ exact sum_range _
  --> ⊢ (ip f) ((OO g) f) + ∑ j ∈ range (nro (min g 2)), wo g j * (ip (chi g j)) f ^ 2 = …
  simp only [wo,h.not_gt,false_and,if_false,Nat.cast_zero,zero_mul,sum_const_zero,add_zero]
  --> ⊢ (ip f) ((OO g) f) = …
  rw [En,integral_add];rotate_left;exact F.i;/-> ⊢ Integrable (fun x => (… - …) * f x ^ 2) volume -/ exact F.i
  --> ⊢ (ip f) ((OO g) f) = (∫ (a : Space), jk g / jS g / 2 * ‖fderiv ℝ (⇑f) a‖ ^ 2) + ∫ (a : Space), (jb g - jo g 0 * VV 0 (‖a - B1‖ ^ 2 / jS g) - jo g 0 * VV 0 (‖a - B2‖ ^ 2 / jS g) - jo g 1 * VV 1 (‖a - pt (jx g) (jz g)‖ ^ 2 / jS g)) * f a ^ 2
  rw [OO,ContinuousLinearMap.add_apply,map_add];congr 1
  --> ⊢ (ip f) (((jk g / jS g) • TT) f) = ∫ (a : Space), jk g / jS g / 2 * ‖fderiv ℝ (⇑f) a‖ ^ 2
  · simp only [nd];rw [integral_const_mul,integral_finset_sum _ fun _ _=>by exact F.i];simp [TTi];simp only [ipa,Da,sq];/-> ⊢ jk g / jS g * ((∑ d, ∫ (x : Space), (fderiv ℝ (⇑f) x) (ee d) * (fderiv ℝ (⇑f) x) (ee d)) / 2) = jk g / jS g / 2 * ∑ x, ∫ (a : Space), (fderiv ℝ (⇑f) a) (ee x) * (fderiv ℝ (⇑f) a) (ee x) -/ ring
  --> ⊢ (ip f) ((∑ t ∈ range (ntm g), mu (trm g t)) f) = …
  rw [ipa];congr 1;ext x;rw [ContinuousLinearMap.sum_apply,ssum,sc fun t k=>mua (trt s k.le) f x]
  --> x : Space
  --> ⊢ f x * ∑ i ∈ range (ntm g), trm g i x * f x = (jb g - jo g 0 * VV 0 (‖x - B1‖ ^ 2 / jS g) - jo g 0 * VV 0 (‖x - B2‖ ^ 2 / jS g) - jo g 1 * VV 1 (‖x - pt (jx g) (jz g)‖ ^ 2 / jS g)) * f x ^ 2
  have d (i) (a:10 ≤ i) (b:i<20) : vc i=vc (i-10)∧va i=va (i-10) := by simpa [Nat.add_sub_cancel' a] using fDup (i-10) (by omega)
  simp [sum_range_succ,ntm,tc,ta,tix,show g≠0 by omega,show g≠1 by omega,d,trm,VV,cen,cx,cz,h.not_gt,B1,B2,pt,div_mul_eq_mul_div,mul_div_assoc,neg_div];ring
def GG (S x z:ℝ) := LS S B1 B2 (pt x z)
def Gd (x z:ℝ) := GG 1 x z ((rho (x^2+(z-DD/2)^2)+rho (x^2+(z+DD/2)^2)-Es)/2)
lemma vert {v S u w} (h:vok v S u w=1) (s:0<S) : GG S (vx v) (vz v) ((low u w (vx v) (vz v)-Es)/2) := by
  obtain ⟨a,b,c,d,e,f,g,i,j,k⟩:=i1.1 h
  --> a : 2 ≤ vj v;  b : vj v < njob;  c : jx (vj v) = |vx v|;  d : jz (vj v) = |vz v|
  --> e : jk (vj v) = jk 6;  f : jb (vj v) = jb 6;  g : jo (vj v) 0 = 1;  i : jo (vj v) 1 = 1
  --> j : S ≤ jS (vj v);  k : 2 * jt (vj v) + Es ≤ low u w (vx v) (vz v)
  have l:=jl _ a b;simp only [c,d,e,f,g,i,one_mul] at l
  --> l : Low (jk 6 / jS (vj v)) (fun x => jb 6 - VV 0 (‖x - B1‖ ^ 2 / jS (vj v)) - VV 0 (‖x - B2‖ ^ 2 / jS (vj v)) - VV 1 (‖x - pt |vx v| |vz v|‖ ^ 2 / jS (vj v))) (jt (vj v))
  have m:=LS.mono l s j (s:=(low u w (vx v) (vz v)-Es)/2) (by linarith)
  --> m : LS S B1 B2 (pt |vx v| |vz v|) ((low u w (vx v) (vz v) - Es) / 2)
  have n:LS S B2 B1 (pt |vx v| |vz v|) _:=Low.mono m le_rfl le_rfl fun x=>by linarith
  --> n : LS S B2 B1 (pt |vx v| |vz v|) ((low u w (vx v) (vz v) - Es) / 2)
  rcases abs_choice (vz v) with z|z
  --> z : |vz v| = vz v
  · apply m.cong s <;> simp [nsq,B1,B2,pt,z]
  --> z : |vz v| = -vz v
  · apply n.cong s <;> simp [nsq,B1,B2,pt,z] <;> ring
lemma spec (i) (h:i<2) (R:Space) : Low (jk (2+2*i)) (fun x=>jb (2+2*i)-VV 0 (‖x-B1‖^2)-VV 0 (‖x-B2‖^2)) (jt (2+2*i))∧Low (jk (3+2*i)) (fun x=>jb (3+2*i)-VV 1 (‖x-R‖^2)) (jt (3+2*i)) := by
  have n:=fSpec.1;have e:=fSpec.2 i h
  --> n : 6 ≤ njob
  --> e : jS (2 + 2 * i) = 1 ∧ jS (3 + 2 * i) = 1 ∧ jo (2 + 2 * i) 0 = 1 ∧ jo (2 + 2 * i) 1 = 0 ∧ jo (3 + 2 * i) 0 = 0 ∧ jo (3 + 2 * i) 1 = 1
  refine ⟨by simpa [e] using jl (2+2*i) (by omega) (by omega),by fun_prop,?_⟩
  --> ⊢ Lo (En (jk (3 + 2 * i)) fun x => jb (3 + 2 * i) - VV 1 (‖x - R‖ ^ 2)) (jt (3 + 2 * i))
  refine ((jl (3+2*i) (by omega) (by omega)).mp (.addRight (R-pt (jx (3+2*i)) (jz (3+2*i)))) (measurePreserving_add_right volume _) (contDiff_id.add contDiff_const)).mono le_rfl fun f _=>?_
  --> f : Space → ℝ;  x✝ : Sm f  ⊢ (long)
  simp [En,e,Homeomorph.addRight_symm,show ∀x p:Space,x+(p-R)-p=x-R by intros;/-> ⊢ x✝ + (p✝ - R) - p✝ = x✝ - R -/ abel]
lemma rhp (q) : 0≤rho q := sum_nonneg fun i I=>mul_nonneg (fR _ (mem_range.1 I)).1 (exp_pos _).le
lemma near {x z} (h:x^2+(z-DD/2)^2≤ep 2) : Gd x z := by
  obtain ⟨a,b⟩:=spec 0 (by omega) (pt x z);obtain ⟨p,q,r⟩:=fNear
  --> a : Low (jk (2 + 2 * 0)) (fun x => jb (2 + 2 * 0) - VV 0 (‖x - B1‖ ^ 2) - VV 0 (‖x - B2‖ ^ 2)) (jt (2 + 2 * 0))
  --> b : Low (jk (3 + 2 * 0)) (fun x_1 => jb (3 + 2 * 0) - VV 1 (‖x_1 - pt x z‖ ^ 2)) (jt (3 + 2 * 0))
  --> p : jk 2 + jk 3 ≤ jk 6;  q : jb 2 + jb 3 ≤ jb 6;  r : 2 * (jt 2 + jt 3) + Es ≤ rho (ep 2)
  have:rho (ep 2)≤rho (x^2+(z-DD/2)^2):=sl fun i I=>by obtain ⟨a,b⟩:=fR i I;simp only [neg_mul];/-> i : ℕ;  I : i < 18;  a : 0 ≤ rc i;  b : 0 < ra i  ⊢ rc i * rexp (-(ra i * ep 2)) ≤ rc i * rexp (-(ra i * (x ^ 2 + (z - DD / 2) ^ 2))) -/ gcongr
  exact (a.add b).mono (by simpa) (by norm_num;linarith [rhp (x^2+(z+DD/2)^2)]) fun y=>by norm_num;/-> y : Space  ⊢ jb 2 - VV 0 (‖y - B1‖ ^ 2) - VV 0 (‖y - B2‖ ^ 2) + (jb 3 - VV 1 (‖y - pt x z‖ ^ 2)) ≤ jb 6 - VV 0 (‖y - B1‖ ^ 2) - VV 0 (‖y - B2‖ ^ 2) - VV 1 (‖y - pt x z‖ ^ 2) -/ linarith
lemma far {x z a b:ℝ} (h:a^2+b^2≤1) (k:20≤a*x+b*z) : Gd x z := by
  obtain ⟨A,B⟩:=spec 1 (by omega) (pt x z);obtain ⟨k0,k1,e1,e2,e3,q,r⟩:=fFar
  --> A : Low (jk (2 + 2 * 1)) (fun x => jb (2 + 2 * 1) - VV 0 (‖x - B1‖ ^ 2) - VV 0 (‖x - B2‖ ^ 2)) (jt (2 + 2 * 1))
  --> B : Low (jk (3 + 2 * 1)) (fun x_1 => jb (3 + 2 * 1) - VV 1 (‖x_1 - pt x z‖ ^ 2)) (jt (3 + 2 * 1))
  --> k0 : 0 ≤ jk 6;  k1 : jk 6 ≤ 1;  e1 : jk 4 = jk 6;  e2 : jk 5 = jk 6;  e3 : jb 5 = jb 4
  --> q : jb 4 + 98e-4 + 2 * VV 0 22 + VV 1 1 ≤ jb 6;  r : 2 * (jt 4 + jt 5) + Es ≤ 0
  simp only [Nat.reduceMul,Nat.reduceAdd,e1,e2,e3] at A B
  --> A : Low (jk 6) (fun x => jb 4 - VV 0 (‖x - B1‖ ^ 2) - VV 0 (‖x - B2‖ ^ 2)) (jt 4)
  --> B : Low (jk 6) (fun x_1 => jb 4 - VV 1 (‖x_1 - pt x z‖ ^ 2)) (jt 5)
  obtain ⟨u,U,R⟩:∃u:Space→L[ℝ]ℝ,‖u‖≤1∧20≤u (pt x z):=⟨innerSL ℝ (pt a b),by rw [innerSL_apply_norm];exact le_of_sq_le_sq (by simpa [nsq,pt,-sq_le_one_iff_abs_le_one]) zero_le_one,by simp [pt,PiLp.inner_apply,Fin.sum_univ_three];/-> ⊢ 20 ≤ x * a + z * b -/ linarith⟩
  have L (x y) : u x-u y≤‖x-y‖ := by rw [←map_sub];/-> ⊢ u (x - y) ≤ ‖x - y‖ -/ exact (le_abs_self _).trans (by simpa using u.le_of_opNorm_le U (x-y))
  obtain ⟨σ,p,d,dp,pb,s0,s1⟩:=step
  --> σ p : ℝ → ℝ;  d : ContDiff ℝ (↑⊤) σ;  dp : ∀ (x : ℝ), HasDerivAt σ (p x) x
  --> pb : ∀ (x : ℝ), 0 ≤ p x ∧ p x ≤ 1.0001;  s0 : ∀ x ≤ 0, σ x = 0;  s1 : ∀ (x : ℝ), 1 ≤ x → σ x = 1
  refine (A.ims B k0 (c:=0.0196) (θ:=fun y=>π/2*σ (2/23*(u y-7.5))) (by fun_prop) fun y=>?_).mono (by simp) (by linarith [rhp (x^2+(z+DD/2)^2),rhp (x^2+(z-DD/2)^2)]) fun y=>?_
  --> y : Space  ⊢ ‖fderiv ℝ (fun y => π / 2 * σ (2 / 23 * (u y - 7.5))) y‖ ^ 2 ≤ 196e-4
  · erw [(((dp _).comp_hasFDerivAt y ((u.hasFDerivAt.sub_const 7.5).const_mul (2/23))).const_mul (π/2)).fderiv]
    --> ⊢ ‖(π / 2) • p (2 / 23 * (u y - 7.5)) • (2 / 23) • u‖ ^ 2 ≤ 196e-4
    obtain ⟨p0,p1⟩:=pb (2/23*(u y-7.5))
    --> p0 : 0 ≤ p (2 / 23 * (u y - 7.5));  p1 : p (2 / 23 * (u y - 7.5)) ≤ 1.0001
    simp only [norm_smul];rw [norm_of_nonneg p0,norm_of_nonneg (by positivity)];grw [U,p1,pi_lt_d2];/-> ⊢ (3.15 / 2 * (1.0001 * (‖2 / 23‖ * 1))) ^ 2 ≤ 196e-4 -/ norm_num
  --> y : Space
  --> ⊢ cos (π / 2 * σ (2 / 23 * (u y - 7.5))) ^ 2 * (jb 4 - VV 0 (‖y - B1‖ ^ 2) - VV 0 (‖y - B2‖ ^ 2)) + sin (π / 2 * σ (2 / 23 * (u y - 7.5))) ^ 2 * (jb 4 - VV 1 (‖y - pt x z‖ ^ 2)) + jk 6 / 2 * 196e-4 ≤ jb 6 - VV 0 (‖y - B1‖ ^ 2 / 1) - VV 0 (‖y - B2‖ ^ 2 / 1) - VV 1 (‖y - pt x z‖ ^ 2 / 1)
  simp only [div_one]
  --> ⊢ … ≤ jb 6 - VV 0 (‖y - B1‖ ^ 2) - VV 0 (‖y - B2‖ ^ 2) - VV 1 (‖y - pt x z‖ ^ 2)
  have v0:=VVp 0 (by omega);have v1:=VVp 1 (by omega)
  --> v0 : ∀ (q : ℝ), 0 ≤ VV 0 q;  v1 : ∀ (q : ℝ), 0 ≤ VV 1 q
  have X (c:Space) (C:‖c‖^2=(DD/2)^2) : sin (π/2*σ (2/23*(u y-7.5)))^2*VV 0 (‖y-c‖^2)≤VV 0 22 := by
    rcases le_total (u y) 7.5 with t|t
    --> t : u y ≤ 7.5
    · rw [s0 _ (by linarith)];/-> ⊢ sin (π / 2 * 0) ^ 2 * VV 0 (‖y - c‖ ^ 2) ≤ VV 0 22 -/ simp [v0]
    --> t : 7.5 ≤ u y
    have:‖c‖≤2.8:=le_of_sq_le_sq (by rw [C,div_pow,DD,sq_sqrt] <;> norm_num) (by norm_num)
    have l:=L c 0;simp at l
    --> l : u c ≤ ‖c‖
    have:4.7≤‖y-c‖:=by linarith [L y c]
    exact (mul_le_of_le_one_left (v0 _) (sin_sq_le_one _)).trans (VVm 0 (by omega) (by nlinarith))
  have Y:cos (π/2*σ (2/23*(u y-7.5)))^2*VV 1 (‖y-pt x z‖^2)≤VV 1 1 := by
    rcases le_total 19 (u y) with t|t
    --> t : 19 ≤ u y
    · rw [s1 _ (by linarith)];/-> ⊢ cos (π / 2 * 1) ^ 2 * VV 1 (‖y - pt x z‖ ^ 2) ≤ VV 1 1 -/ simp [v1]
    --> t : u y ≤ 19
    exact (mul_le_of_le_one_left (v1 _) (cos_sq_le_one _)).trans (VVm 1 (by omega) (one_le_pow₀ (by rw [norm_sub_rev];/-> ⊢ 1 ≤ ‖pt x z - y‖ -/ linarith [L (pt x z) y])))
  have x1:=X B1 (by simp [nsq,B1,pt]);have x2:=X B2 (by simp [nsq,B2,pt])
  --> x1 : sin (π / 2 * σ (2 / 23 * (u y - 7.5))) ^ 2 * VV 0 (‖y - B1‖ ^ 2) ≤ VV 0 22
  --> x2 : sin (π / 2 * σ (2 / 23 * (u y - 7.5))) ^ 2 * VV 0 (‖y - B2‖ ^ 2) ≤ VV 0 22
  rw [cos_sq'] at Y ⊢;/-> Y : (1 - sin (π / 2 * σ (2 / 23 * (u y - 7.5))) ^ 2) * VV 1 (‖y - pt x z‖ ^ 2) ≤ VV 1 1  ⊢ (1 - …) * (jb 4 - VV 0 (‖y - B1‖ ^ 2) - VV 0 (‖y - B2‖ ^ 2)) + sin (π / 2 * σ (2 / 23 * (u y - 7.5))) ^ 2 * (jb 4 - VV 1 (‖y - pt x z‖ ^ 2)) + jk 6 / 2 * 196e-4 ≤ … -/ linarith
end Z
end

noncomputable section
namespace Z
open MeasureTheory Real Finset Numerics
set_option maxHeartbeats 1000000
def mx (l a b:ℝ):=(1-l)*a+l*b
lemma mxl {l a b m:ℝ} (h:l∈Set.Icc 0 1) (p:m≤a) (q:m≤b) : m≤ mx l a b := by unfold mx;nlinarith [h.1,h.2]
variable [HF]
lemma seg2 {S s l t0 t1 a b c d m:ℝ} (hS:0<S) (L:l∈Set.Icc 0 1) (M:0 < m) (p:m ≤ |a*(d-DD/2)-(b-DD/2)*c|) (q:m ≤ |a*(d- -(DD/2))-(b- -(DD/2))*c|) (r:(((c-a)^2+(d-b)^2)/m)^2/3.999≤ s) (h0:GG (S*(1+s)) a b t0) (h1:GG (S*(1+s)) c d t1) : GG S (mx l a c) (mx l b d) (mx l t0 t1) := by
  have k (z) (h:m ≤ |a*(d-z)-(b-z)*c|) : 1≤|inner ℝ (pt ((b-d)/m) ((c-a)/m)) (pt 0 z-pt (mx l a c) (mx l b d))| := by
    refine ((one_le_div M).2 h).trans_eq ?_;nth_rw 1 [←abs_of_pos M];rw [←abs_div];congr 1;simp [pt,PiLp.inner_apply,Fin.sum_univ_three,mx];/-> ⊢ (a * (d - z) - (b - z) * c) / m = (-(l * c) + -((1 - l) * a)) * ((b - d) / m) + (z - ((1 - l) * b + l * d)) * ((c - a) / m) -/ ring
  refine seg (s:=s) (e:=pt (c-a) (d-b)) hS L.1 L.2 ?_ (k _ p) (k _ q) ?_ ?_ ?_
  --> ⊢ inner ℝ (pt ((b - d) / m) ((c - a) / m)) (pt (c - a) (d - b)) = 0
  · simp [pt,PiLp.inner_apply,Fin.sum_univ_three];/-> ⊢ (c - a) * ((b - d) / m) + (d - b) * ((c - a) / m) = 0 -/ ring
  --> ⊢ ‖pt ((b - d) / m) ((c - a) / m)‖ ^ 2 * ‖pt (c - a) (d - b)‖ ^ 2 ≤ 3.999 * s
  · rw [div_le_iff₀' (by norm_num)] at r;refine le_trans (le_of_eq ?_) r;simp [nsq,pt];/-> r : (((c - a) ^ 2 + (d - b) ^ 2) / m) ^ 2 ≤ 3.999 * s  ⊢ (((b - d) / m) ^ 2 + ((c - a) / m) ^ 2) * ((c - a) ^ 2 + (d - b) ^ 2) = (((c - a) ^ 2 + (d - b) ^ 2) / m) ^ 2 -/ ring
  --> ⊢ LS (S * (1 + s)) B1 B2 (pt (mx l a c) (mx l b d) - l • pt (c - a) (d - b)) t0
  · unfold GG at h0;convert h0 using 1;ext i;/-> h0 : LS (S * (1 + s)) B1 B2 (pt a b) t0;  i : Fin 3  ⊢ (pt (mx l a c) (mx l b d) - l • pt (c - a) (d - b)).ofLp i = (pt a b).ofLp i -/ fin_cases i <;> simp [pt,mx] <;> ring
  --> ⊢ LS (S * (1 + s)) B1 B2 (pt (mx l a c) (mx l b d) - (l - 1) • pt (c - a) (d - b)) t1
  · unfold GG at h1;convert h1 using 1;ext i;/-> h1 : LS (S * (1 + s)) B1 B2 (pt c d) t1;  i : Fin 3  ⊢ (pt (mx l a c) (mx l b d) - (l - 1) • pt (c - a) (d - b)).ofLp i = (pt c d).ofLp i -/ fin_cases i <;> simp [pt,mx] <;> ring
lemma seg3 {a b c d:ℕ} {S l v t0 t1:ℝ} (hS:0<S) (L:l∈Set.Icc 0 1) (V:v∈Set.Icc 0 1) (M:0 < mc a b c d) : GG (S*(1+st a b c d)) (mx v (vx a) (vx d)) (mx v (vz a) (vz d)) t0→GG (S*(1+st a b c d)) (mx v (vx b) (vx c)) (mx v (vz b) (vz c)) t1→GG S (mx l (mx v (vx a) (vx d)) (mx v (vx b) (vx c))) (mx l (mx v (vz a) (vz d)) (mx v (vz b) (vz c))) (mx l t0 t1) := by
  have j (x y z:ℝ) : min x (min y z)≤ mx v (mx v x y) (mx v y z) := by apply mxl V <;> apply mxl V <;> simp
  have k (z) : mcr a b c d z≤|mx v (vx a) (vx d)*(mx v (vz b) (vz c)-z)-(mx v (vz a) (vz d)-z)*mx v (vx b) (vx c)| := by
    apply max_le_max <;> refine (j _ _ _).trans_eq ?_ <;> simp only [mx,crs] <;> ring
  refine seg2 hS L M ((min_le_left _ _).trans (k _)) ((min_le_right _ _).trans (k _)) ?_
  --> ⊢ (((mx v (vx b) (vx c) - mx v (vx a) (vx d)) ^ 2 + (mx v (vz b) (vz c) - mx v (vz a) (vz d)) ^ 2) / mc a b c d) ^ 2 / 3.999 ≤ st a b c d
  have:(mx v (vx b) (vx c)-mx v (vx a) (vx d))^2+(mx v (vz b) (vz c)-mx v (vz a) (vz d))^2≤ max (len2 a b) (len2 d c) := by
    have:=mxl V (neg_le_neg (le_max_left (len2 a b) (len2 d c))) (neg_le_neg (le_max_right _ _))
    --> this : -max (len2 a b) (len2 d c) ≤ mx v (-len2 a b) (-len2 d c)
    have p:0≤v*(1-v)*((vx b-vx a-vx c+vx d)^2+(vz b-vz a-vz c+vz d)^2):=mul_nonneg (mul_nonneg V.1 (sub_nonneg.2 V.2)) (by positivity)
    unfold mx len2 at *;linarith
  grw [this];/-> ⊢ (max (len2 a b) (len2 d c) / mc a b c d) ^ 2 / 3.999 ≤ st a b c d -/ norm_num [st]
lemma quad {a b c d u w x z} (h:qok a b c d u w=1) (e1:0≤ed a b x z) (e2:0≤ed b c x z) (e3:0≤ed c d x z) (e4:0≤ed d a x z) : Gd x z := by
  obtain ⟨m,m1,m2,p1,p2,p3,p4,A,D,B,C⟩:=i1.1 h
  --> m : 0 < mc a b c d;  m1 : 0 < mc a d d a;  m2 : 0 < mc b c c b;  p1 : 0 < ed d a (vx b) (vz b)
  --> p2 : 0 < ed d a (vx c) (vz c);  p3 : 0 < ed b c (vx a) (vz a);  p4 : 0 < ed b c (vx d) (vz d)
  --> A : vok a ((1 + st a b c d) * (1 + st a d d a)) u w = 1
  --> D : vok d ((1 + st a b c d) * (1 + st a d d a)) u w = 1
  --> B : vok b ((1 + st a b c d) * (1 + st b c c b)) u w = 1
  --> C : vok c ((1 + st a b c d) * (1 + st b c c b)) u w = 1
  obtain ⟨v,V,E⟩:=intermediate_value_Icc' zero_le_one (f:=fun v=>(mx v (vx b) (vx c)-mx v (vx a) (vx d))*(z-mx v (vz a) (vz d))-(mx v (vz b) (vz c)-mx v (vz a) (vz d))*(x-mx v (vx a) (vx d))) (by unfold mx;fun_prop) (show (0:ℝ)∈_ by unfold ed at e1 e3;/-> e1 : 0 ≤ (vz a - vz b) * x + (vx b - vx a) * z + (vx a * vz b - vz a * vx b);  e3 : 0 ≤ (vz c - vz d) * x + (vx d - vx c) * z + (vx c * vz d - vz c * vx d) -/ constructor <;> simp only [mx] <;> linarith)
  --> v : ℝ;  V : v ∈ Set.Icc 0 1
  --> E : (fun v => (mx v (vx b) (vx c) - mx v (vx a) (vx d)) * (z - mx v (vz a) (vz d)) - (mx v (vz b) (vz c) - mx v (vz a) (vz d)) * (x - mx v (vx a) (vx d))) v = 0
  have P {p q:ℝ} (a:0<p) (b:0<q) : 0 < mx v p q := (lt_min a b).trans_le (mxl V (by simp) (by simp))
  have q:=P p1 p2
  --> q : 0 < mx v (ed d a (vx b) (vz b)) (ed d a (vx c) (vz c))
  obtain ⟨l,l0,e⟩:∃l,0≤l∧l*mx v (ed d a (vx b) (vz b)) (ed d a (vx c) (vz c))=ed d a x z:=⟨_,div_nonneg e4 q.le,div_mul_cancel₀ _ q.ne'⟩
  have X:mx l (mx v (vx a) (vx d)) (mx v (vx b) (vx c))=x := mul_right_cancel₀ q.ne' (by linear_combination (norm:=(simp only [mx,ed];ring1)) (mx v (vx b) (vx c)-mx v (vx a) (vx d))*e+(vx a-vx d)*E)
  have Y:mx l (mx v (vz a) (vz d)) (mx v (vz b) (vz c))=z := mul_right_cancel₀ q.ne' (by linear_combination (norm:=(simp only [mx,ed];ring1)) (mx v (vz b) (vz c)-mx v (vz a) (vz d))*e+(vz a-vz d)*E)
  have l1:l≤1 := sub_nonneg.1 (nonneg_of_mul_nonneg_left (e2.trans_eq (by rw [←X,←Y];simp only [mx,ed];ring)) (P p3 p4))
  have s (a b c d) : 0<1+st a b c d := by unfold st;/-> ⊢ 0 < 1 + (max (len2 a b) (len2 d c) / mc a b c d) ^ 2 / 3.999 -/ positivity
  have k (i j) (m:0 < mc i j j i) (t0 t1):=seg3 (t0:=t0) (t1:=t1) (s a b c d) V V m
  --> k : ∀ (i j : ℕ), 0 < mc i j j i → ∀ (t0 t1 : ℝ), GG ((1 + st a b c d) * (1 + st i j j i)) (mx v (vx i) (vx i)) (mx v (vz i) (vz i)) t0 → GG ((1 + st a b c d) * (1 + st i j j i)) (mx v (vx j) (vx j)) (mx v (vz j) (vz j)) t1 → GG (1 + st a b c d) (mx v (mx v (vx i) (vx i)) (mx v (vx j) (vx j))) (mx v (mx v (vz i) (vz i)) (mx v (vz j) (vz j))) (mx v t0 t1)
  simp only [show ∀x,mx v x x=x by intro;unfold mx;ring] at k
  --> k : ∀ (i j : ℕ), 0 < mc i j j i → ∀ (t0 t1 : ℝ), GG … (vx i) (vz i) t0 → GG … (vx j) (vz j) t1 → GG (1 + st a b c d) (mx v (vx i) (vx j)) (mx v (vz i) (vz j)) (mx v t0 t1)
  have r (t0 t1):=seg3 (t0:=t0) (t1:=t1) one_pos ⟨l0,l1⟩ V m
  --> r : ∀ (t0 t1 : ℝ), GG (1 * (1 + st a b c d)) (mx v (vx a) (vx d)) (mx v (vz a) (vz d)) t0 → GG (1 * (1 + st a b c d)) (mx v (vx b) (vx c)) (mx v (vz b) (vz c)) t1 → GG 1 (mx l (mx v (vx a) (vx d)) (mx v (vx b) (vx c))) (mx l (mx v (vz a) (vz d)) (mx v (vz b) (vz c))) (mx l t0 t1)
  simp only [X,Y,one_mul] at r
  --> r : ∀ (t0 t1 : ℝ), GG (1 + st a b c d) (mx v (vx a) (vx d)) (mx v (vz a) (vz d)) t0 → GG (1 + st a b c d) (mx v (vx b) (vx c)) (mx v (vz b) (vz c)) t1 → GG 1 x z (mx l t0 t1)
  have ss {i j}:=mul_pos (s a b c d) (s i j j i)
  --> ss : ∀ {i j : ℕ}, 0 < (1 + st a b c d) * (1 + st i j j i)
  refine LS.mono (r _ _ (k _ _ m1 _ _ (vert A ss) (vert D ss)) (k _ _ m2 _ _ (vert B ss) (vert C ss))) one_pos le_rfl ?_
  --> ⊢ mx l (mx v ((low u w (vx a) (vz a) - Es) / 2) ((low u w (vx d) (vz d) - Es) / 2)) (mx v ((low u w (vx b) (vz b) - Es) / 2) ((low u w (vx c) (vz c) - Es) / 2)) ≤ (rho (x ^ 2 + (z - DD / 2) ^ 2) + rho (x ^ 2 + (z + DD / 2) ^ 2) - Es) / 2
  have r1 (q) : 0≤rho1 q := sum_nonneg fun i I=>by obtain ⟨a,b⟩:=fR i (mem_range.1 I);positivity
  have cv {l} (L:l∈Set.Icc (0:ℝ) 1) {a b c d t s} (p:t≤(low u w a b-Es)/2) (q:s≤(low u w c d-Es)/2) : mx l t s≤(low u w (mx l a c) (mx l b d)-Es)/2 := by
    have l0:=L.1;have l1:=sub_nonneg.2 L.2
    --> l0 : 0 ≤ l;  l1 : 0 ≤ 1 - l
    have k (q) : 0≤rho1 q*(l*(1-l)*((a-c)^2+(b-d)^2)):=mul_nonneg (r1 q) (by positivity)
    unfold mx;grw [p,q];simp only [low,tg];linarith [k (u^2+(w-DD/2)^2),k (u^2+(w+DD/2)^2)]
  refine (cv ⟨l0,l1⟩ (cv V le_rfl le_rfl) (cv V le_rfl le_rfl)).trans ?_
  --> ⊢ (low u w (mx l (mx v (vx a) (vx d)) (mx v (vx b) (vx c))) (mx l (mx v (vz a) (vz d)) (mx v (vz b) (vz c))) - Es) / 2 ≤ …
  have t (l q) : tg l q≤rho q := by
    simp only [tg,rho,rho1,sum_mul,←sum_sub_distrib];/-> ⊢ ∑ x ∈ range 18, (rc x * rexp (-ra x * l) - rc x * ra x * rexp (-ra x * l) * (q - l)) ≤ ∑ i ∈ range 18, rc i * rexp (-ra i * q) -/ exact sl fun i I=>by linarith [mul_le_mul_of_nonneg_left (etan (ra i) l q) (fR i I).1]
  rw [X,Y];unfold low;/-> ⊢ (tg (u ^ 2 + (w - DD / 2) ^ 2) (x ^ 2 + (z - DD / 2) ^ 2) + tg (u ^ 2 + (w + DD / 2) ^ 2) (x ^ 2 + (z + DD / 2) ^ 2) - Es) / 2 ≤ … -/ grw [t,t]
def In (n:ℕ) (x z:ℝ) := ∀k<10,0≤ln n k 0*x+ln n k 1*z+ln n k 2
lemma imps {n x z a b c} (h:In n x z) (k:imp n a b c=1) : 0≤a*x+b*z+c := by
  obtain ⟨k,K,p⟩:=exists_ne_zero_of_sum_ne_zero (i1.1 k).ne'
  --> k : ℕ;  K : k ∈ range 10;  p : (if fk n k ((k + 1) % 10) a b c = 1 then 1 else 0) ≠ 0
  have q:fk n k ((k+1)%10) a b c=1:=by simpa using p
  obtain ⟨p,q,r,s⟩:=i1.1 q
  --> p : 0 < ln n k 0 * ln n ((k + 1) % 10) 1 - ln n k 1 * ln n ((k + 1) % 10) 0
  --> q : 0 ≤ a * ln n ((k + 1) % 10) 1 - b * ln n ((k + 1) % 10) 0;  r : 0 ≤ ln n k 0 * b - ln n k 1 * a
  --> s : (a * ln n ((k + 1) % 10) 1 - b * ln n ((k + 1) % 10) 0) * ln n k 2 + (ln n k 0 * b - ln n k 1 * a) * ln n ((k + 1) % 10) 2 ≤ (ln n k 0 * ln n ((k + 1) % 10) 1 - ln n k 1 * ln n ((k + 1) % 10) 0) * c
  refine nonneg_of_mul_nonneg_left ?_ p
  --> ⊢ 0 ≤ (a * x + b * z + c) * (ln n k 0 * ln n ((k + 1) % 10) 1 - ln n k 1 * ln n ((k + 1) % 10) 0)
  linarith [mul_nonneg q (h k (mem_range.1 K)),mul_nonneg r (h ((k+1)%10) (by omega))]
lemma tree {x z} (X:0≤x) (j n:ℕ) (J:nnode≤n+j) (N:n<nnode) (h:In n x z) : Gd x z := by
  induction j generalizing n with
  --> J : nnode ≤ n + 0
  | zero => omega
  | succ j ih =>
  --> ih : ∀ (n : ℕ), nnode ≤ n + j → n < nnode → In n x z → Gd x z;  J : nnode ≤ n + (j + 1)
  rcases fTree n N with ⟨-,a,b,c⟩|⟨-,q,a,b,c,d⟩|⟨-,a,b⟩|⟨a,b,c,d,e⟩
  --> a : kid n (nch n 0) = 1;  b : kid n (nch n 1) = 1;  c : ∀ d < 3, ln (nch n 1) 0 d = -ln (nch n 0) 0 d
  · have k {m} (a:kid n m=1) (p:0≤ln m 0 0*x+ln m 0 1*z+ln m 0 2) : Gd x z := by
      obtain ⟨a,b,c⟩:=i1.1 a;/-> a : n < m;  b : m < nnode;  c : ∀ k < 10, k = 0 ∨ imp n (ln m k 0) (ln m k 1) (ln m k 2) = 1 -/ exact ih m (by omega) b fun k K=>(c k K).elim (fun e=>by rwa [e]) (imps h)
    rcases le_total (0:ℝ) _ with p|p;exact k a p;apply k b;rw [c 0 (by omega),c 1 (by omega),c 2 (by omega)];/-> p : ln (nch n 0) 0 0 * x + ln (nch n 0) 0 1 * z + ln (nch n 0) 0 2 ≤ 0  ⊢ 0 ≤ -ln (nch n 0) 0 0 * x + -ln (nch n 0) 0 1 * z + -ln (nch n 0) 0 2 -/ linarith
  --> q : qok (nch n 0) (nch n 1) (nch n 2) (nch n 3) (lf n 0) (lf n 1) = 1
  --> a : ime n (nch n 0) (nch n 1) = 1;  b : ime n (nch n 1) (nch n 2) = 1
  --> c : ime n (nch n 2) (nch n 3) = 1;  d : ime n (nch n 3) (nch n 0) = 1
  · have k {a b} (p:ime n a b=1) : 0≤ed a b x z := imps h (i1.1 p)
    exact quad q (k a) (k b) (k c) (k d)
  --> a : lf n 0 ^ 2 + lf n 1 ^ 2 ≤ 1;  b : imp n (lf n 0) (lf n 1) (-20) = 1
  · exact far a (by linarith [imps h b])
  --> a : imp n (-1) 0 (lf n 0) = 1;  b : imp n 0 1 (-lf n 1) = 1;  c : imp n 0 (-1) (lf n 2) = 1
  --> d : lf n 0 ^ 2 + (lf n 1 - DD / 2) ^ 2 ≤ ep 2;  e : lf n 0 ^ 2 + (lf n 2 - DD / 2) ^ 2 ≤ ep 2
  have a:=imps h a;have b:=imps h b;have c:=imps h c
  --> a : 0 ≤ -1 * x + 0 * z + lf n 0;  b : 0 ≤ 0 * x + 1 * z + -lf n 1;  c : 0 ≤ 0 * x + -1 * z + lf n 2
  have:x^2≤lf n 0^2:=by gcongr;/-> ⊢ x ≤ lf n 0 -/ linarith
  refine near ?_;rcases le_total z (DD/2) with p|p
  --> p : z ≤ DD / 2  ⊢ x ^ 2 + (z - DD / 2) ^ 2 ≤ ep 2
  · have:(DD/2-z)^2≤(DD/2-lf n 1)^2:=pow_le_pow_left₀ (by linarith) (by linarith) 2
    linarith
  --> p : DD / 2 ≤ z  ⊢ x ^ 2 + (z - DD / 2) ^ 2 ≤ ep 2
  have:(z-DD/2)^2≤(lf n 2-DD/2)^2:=pow_le_pow_left₀ (by linarith) (by linarith) 2
  linarith
lemma allG {x z} (X:0≤x) (Y:0≤z) : Gd x z := by
  rcases le_total 30 (x+z) with h|h
  --> h : 30 ≤ x + z
  · exact far (a:=0.7) (b:=0.7) (by norm_num) (by linarith)
  --> h : x + z ≤ 30
  refine tree X nnode 0 (by omega) fRoot.1 fun k K=>?_
  --> k : ℕ;  K : k < 10  ⊢ 0 ≤ ln 0 k 0 * x + ln 0 k 1 * z + ln 0 k 2
  obtain ⟨a,b,c⟩:=fRoot.2 k K;/-> a : 0 ≤ ln 0 k 2;  b : 0 ≤ 30 * ln 0 k 0 + ln 0 k 2;  c : 0 ≤ 30 * ln 0 k 1 + ln 0 k 2 -/ linarith [mul_nonneg a (sub_nonneg.2 h),mul_nonneg b X,mul_nonneg c Y]
lemma allR (A B C:Space) (h:‖B-A‖=DD) : LS 1 A B C ((rho (‖C-A‖^2)+rho (‖C-B‖^2)-Es)/2) := by
  wlog o:‖C-A‖^2≤‖C-B‖^2 generalizing A B
  --> this : ∀ (A B : Space) (h : ‖B - A‖ = DD), ‖C - A‖ ^ 2 ≤ ‖C - B‖ ^ 2 → LS 1 A B C ((rho (‖C - A‖ ^ 2) + rho (‖C - B‖ ^ 2) - Es) / 2)
  --> o : ¬‖C - A‖ ^ 2 ≤ ‖C - B‖ ^ 2
  · exact Low.mono (this B A (by rwa [norm_sub_rev]) (by linarith)) le_rfl (by linarith) fun x=>by linarith
  --> o : ‖C - A‖ ^ 2 ≤ ‖C - B‖ ^ 2
  have d:0<DD:=by unfold DD;/-> ⊢ 0 < √31.2929 -/ positivity
  obtain ⟨z,Z,e⟩:∃z,0≤z∧z*(2*DD)=‖C-B‖^2-‖C-A‖^2:=⟨_,div_nonneg (sub_nonneg.2 o) (by positivity),div_mul_cancel₀ _ (by positivity)⟩
  have i:inner ℝ (C-A) (B-A)=(DD/2-z)*DD := by have:=norm_sub_sq_real (C-A) (B-A);rw [sub_sub_sub_cancel_right,h] at this;/-> this : ‖C - B‖ ^ 2 = ‖C - A‖ ^ 2 - 2 * inner ℝ (C - A) (B - A) + DD ^ 2 -/ linarith
  have c:=real_inner_mul_inner_self_le (C-A) (B-A);simp only [i,real_inner_self_eq_norm_sq,h] at c
  --> c : (DD / 2 - z) * DD * ((DD / 2 - z) * DD) ≤ ‖C - A‖ ^ 2 * DD ^ 2
  obtain ⟨x,X,E⟩:∃x:ℝ,0≤x∧x^2=‖C-A‖^2-(z-DD/2)^2:=⟨_,sqrt_nonneg _,sq_sqrt (nonneg_of_mul_nonneg_left (by linarith) (pow_pos d 2))⟩
  have g:=allG X Z
  --> g : Gd x z
  rw [Gd,show x^2+(z-DD/2)^2=‖C-A‖^2 by linarith,show x^2+(z+DD/2)^2=‖C-B‖^2 by linarith] at g
  --> g : GG 1 x z ((rho (‖C - A‖ ^ 2) + rho (‖C - B‖ ^ 2) - Es) / 2)
  apply LS.cong g one_pos <;> rw [nsq] <;> simp [pt,B1,B2,h] <;> linarith
end Z
end

noncomputable section
namespace Z
open MeasureTheory Real Finset Numerics
set_option maxHeartbeats 1000000
section
variable {E:Type} [MeasureSpace E]
def Ps (F:E→ℝ) := Integrable F∧0≤∫x,F x
lemma Ps.add {F G:E→ℝ} (a:Ps F) (b:Ps G) : Ps fun x=>F x+G x := ⟨a.1.add b.1,by rw [integral_add a.1 b.1];exact add_nonneg a.2 b.2⟩
lemma Ps.mul {F:E→ℝ} (a:Ps F) {c:ℝ} (b:0≤c) : Ps fun x=>c*F x := ⟨a.1.const_mul c,by rw [integral_const_mul];exact mul_nonneg b a.2⟩
lemma Ps.sum {ι} (s:Finset ι) {F:ι→E→ℝ} (a:∀i∈s,Ps (F i)) : Ps fun x=>∑i∈s,F i x := ⟨integrable_finset_sum _ fun i h=>(a i h).1,by rw [integral_finset_sum _ fun i h=>(a i h).1];/-> ⊢ 0 ≤ ∑ i ∈ s, ∫ (a : E), F i a -/ exact sum_nonneg fun i h=>(a i h).2⟩
def HI (F:E→ℝ) (v:ℝ) := Integrable F∧∫x,F x=v
lemma HI.add {F G:E→ℝ} {u v} (a:HI F u) (b:HI G v) : HI (fun x=>F x+G x) (u+v) := ⟨a.1.add b.1,by rw [integral_add a.1 b.1,a.2,b.2]⟩
lemma HI.mul {F:E→ℝ} {u} (a:HI F u) (c:ℝ) : HI (fun x=>c*F x) (c*u) := ⟨a.1.const_mul c,by rw [integral_const_mul,a.2]⟩
lemma HI.sum {ι} (s:Finset ι) {F:ι→E→ℝ} {u:ι→ℝ} (a:∀i∈s,HI (F i) (u i)) : HI (fun x=>∑i∈s,F i x) (∑i∈s,u i) := ⟨integrable_finset_sum _ fun i h=>(a i h).1,by rw [integral_finset_sum _ fun i h=>(a i h).1];exact sum_congr rfl fun i h=>(a i h).2⟩
lemma HI.eq {F G:E→ℝ} {u v} (a:HI F u) (b:∀x,F x=G x) (c:u=v) : HI G v := by rwa [←c,←funext b]
end
lemma Sm.cp {E F:Type} [NormedAddCommGroup E] [NormedSpace ℝ E] [NormedAddCommGroup F] [NormedSpace ℝ F] {f:E→ℝ} (h:Sm f) {u:F→E} (d:ContDiff ℝ (⊤:ℕ∞) u) (v:E→F) (c:Continuous v) (l:Function.LeftInverse v u) : Sm fun x=>f (u x) :=
  ⟨h.d.comp d,h.k.comp_isClosedEmbedding (l.isClosedEmbedding c d.continuous)⟩
open Function
variable {ι:Type} [Fintype ι] [DecidableEq ι]
def glu (p:ι→Prop) [DecidablePred p] (x:ι→Space) (y:Subtype p→Space) (i) := if h:p i then y ⟨i,h⟩ else x i
lemma slp (p:ι→Prop) [DecidablePred p] {F:(ι→Space) → ℝ} (h:Integrable F) (k:∀x,0≤∫y,F (glu p x y)) : Ps F := by
  have m:=(volume_preserving_piEquivPiSubtypeProd (fun _:ι=>Space) p).symm
  --> m : MeasurePreserving (⇑(MeasurableEquiv.piEquivPiSubtypeProd (fun x => Space) p).symm) volume volume
  refine ⟨h,?_⟩;rw [←m.integral_comp']
  --> ⊢ 0 ≤ ∫ (x : (Subtype p → Space) × ({ i // ¬p i } → Space)), F ((MeasurableEquiv.piEquivPiSubtypeProd (fun x => Space) p).symm x) ∂volume
  refine le_of_le_of_eq (integral_nonneg fun z=>?_) (integral_prod_symm _ (m.integrable_comp_of_integrable h)).symm
  --> z : { i // ¬p i } → Space
  --> ⊢ 0 z ≤ ∫ (x : Subtype p → Space), (F ∘ ⇑(MeasurableEquiv.piEquivPiSubtypeProd (fun x => Space) p).symm) (x, z)
  refine (k fun i=>if h:p i then 0 else z ⟨i,h⟩).trans_eq ?_
  --> ⊢ ∫ (y : Subtype p → Space), F (glu p (fun i => if h : p i then 0 else z ⟨i, h⟩) y) = …
  congr 1;ext y;simp only [comp];congr 1;funext i;/-> y : Subtype p → Space;  i : ι  ⊢ glu p … y i = … (y, z) i -/ by_cases h:p i <;> simp [glu,h,MeasurableEquiv.piEquivPiSubtypeProd]
lemma sl1 (i:ι) {F:(ι→Space) → ℝ} (h:Integrable F) (k:∀x,0≤∫y,F (update x i y)) : Ps F := slp (·=i) h fun x=>by
  --> ⊢ 0 ≤ ∫ (y : { x // x = i } → Space), F (glu (fun x => x = i) x y)
  refine (k x).trans_eq ?_
  --> ⊢ ∫ (y : Space), F (update x i y) = ∫ (y : { x // x = i } → Space), F (glu (fun x => x = i) x y)
  rw [←(volume_preserving_funUnique {j//j=i} Space).integral_comp']
  --> ⊢ ∫ (x_1 : { j // j = i } → Space), F (update x i ((MeasurableEquiv.funUnique { j // j = i } Space) x_1)) = …
  have this (y) : glu (·=i) x y=update x i (y default) := by
    funext j;by_cases h:j=i;subst h;simp [glu];rfl;/-> j : ι;  h : ¬j = i  ⊢ glu (fun x => x = i) x y j = update x i (y default) j -/ simp [glu,h]
  simp only [this];/-> ⊢ … = ∫ (y : { x // x = i } → Space), F (update x i (y default)) -/ congr!
lemma sle (i:ι) {F G:(ι→Space) → ℝ} (h:Integrable F) (g:Integrable G) (k:∀x,∫y,F (update x i y)=∫y,G (update x i y)) : ∫x,F x=∫x,G x := by
  have m:=(volume_preserving_piEquivPiSubtypeProd (fun _:ι=>Space) (·=i)).symm
  --> m : MeasurePreserving (⇑(MeasurableEquiv.piEquivPiSubtypeProd (fun x => Space) fun x => x = i).symm) volume volume
  have (F:(ι→Space) → ℝ) (h:Integrable F) : ∫x,F x=∫z:{j//¬j=i}→Space,∫y,F (update (fun j=>if h:j=i then 0 else z ⟨j,h⟩) i y) := by
    rw [←m.integral_comp'];refine (integral_prod_symm _ (m.integrable_comp_of_integrable h)).trans ?_
    --> ⊢ ∫ (y : { i_1 // ¬i_1 = i } → Space) (x : { x // x = i } → Space), (F ∘ ⇑(MeasurableEquiv.piEquivPiSubtypeProd (fun x => Space) fun x => x = i).symm) (x, y) = …
    congr 1;ext z;rw [←(volume_preserving_funUnique {j//j=i} Space).integral_comp'];congr 1;/-> z : { i_1 // ¬i_1 = i } → Space  ⊢ volume = volume -/ congr!
    --> z : { i_1 // ¬i_1 = i } → Space
    --> ⊢ (fun x => … (x, z)) = fun x => F (update … i ((MeasurableEquiv.funUnique { j // j = i } Space) x))
    ext y;simp only [comp];congr 1;funext j;by_cases h:j=i;subst h;simp [MeasurableEquiv.piEquivPiSubtypeProd];rfl;/-> y : { x // x = i } → Space;  j : ι;  h : ¬j = i  ⊢ … (y, z) j = update … i (… y) j -/ simp [h,MeasurableEquiv.piEquivPiSubtypeProd]
  simp only [this F h,this G g,k]
def Tk (f:(ι→Space) → ℝ) (i:ι) (x) := ∑d,fderiv ℝ f x (Pi.single i (ee d))^2
variable {f:(ι→Space) → ℝ}
lemma Sm.u (h:Sm f) (x i) : Sm fun y=>f (update x i y) := h.cp (contDiff_update _ x i) (· i) (by fun_prop) fun y=>by simp
lemma Sm.t (h:Sm f) (i) : Integrable (Tk f i) := by unfold Tk;/-> ⊢ Integrable (fun x => ∑ d, (fderiv ℝ f x) (Pi.single i (ee d)) ^ 2) volume -/ exact h.i
lemma Tku (h:Sm f) (i x) : Tk f i x=‖fderiv ℝ (fun y=>f (update x i y)) (x i)‖^2 := by
  have:=((h.f _).hasFDerivAt.comp (x i) (hasFDerivAt_update (𝕜:=ℝ) x (i:=i) (x i))).fderiv
  --> this : fderiv ℝ (f ∘ update x i) (x i) = fderiv ℝ f (update x i (x i)) ∘SL ContinuousLinearMap.pi (Pi.single i (ContinuousLinearMap.id ℝ Space))
  erw [nd,this];simp only [Tk,update_eq_self,ContinuousLinearMap.comp_apply];congr! 3;funext j;by_cases h:j=i;subst h;simp;/-> x✝ : Fin 3;  a✝ : x✝ ∈ univ;  j : ι;  h : ¬j = i  ⊢ Pi.single i (ee x✝) j = (ContinuousLinearMap.pi (Pi.single i (ContinuousLinearMap.id ℝ Space))) (ee x✝) j -/ simp [h]
lemma hardy0 {f:Space→ℝ} (h:Sm f) (c:Space) {e:ℝ} (p:0<e) : 0≤∫x,4*‖fderiv ℝ f x‖^2-f x^2/(‖x-c‖^2+e) := by
  have w (x:Space) : ‖x-c‖^2+e≠0 := by positivity
  let u (d:Fin 3) (x:Space) := f x*(f x*((x d-c d)*(‖x-c‖^2+e)⁻¹))
  have s (d) : Sm (u d) := ⟨h.d.mul (h.d.mul (.mul (by fun_prop) (.inv (((contDiff_id.sub contDiff_const).norm_sq ℝ).add contDiff_const) w))),h.k.mul_right⟩
  have z (d) : Ps fun x=> -fderiv ℝ (u d) x (ee d) := ⟨(s d).i,by
    --> d : Fin 3  ⊢ 0 ≤ ∫ (x : Space), (fun x => -(fderiv ℝ (u d) x) (ee d)) x
    have:=integral_mul_fderiv_eq_neg_fderiv_mul_of_integrable (μ:=volume) (f:=fun _=>(1:ℝ)) (g:=u d) (v:=ee d) (by simp) (s d).i (s d).i (by intros;fun_prop) (by intros;/-> a✝ : x✝ ∈ tsupport fun x => 1  ⊢ DifferentiableAt ℝ (u d) x✝ -/ apply (s d).f)
    --> this : ∫ (x : Space), 1 * (fderiv ℝ (u d) x) (ee d) = -∫ (x : Space), (fderiv ℝ (fun x => 1) x) (ee d) * u d x
    simpa [integral_neg] using this.le⟩
  have z:=(Ps.sum univ fun d _=>z d).mul zero_le_two
  --> z : Ps fun x => 2 * ∑ i, -(fderiv ℝ (u i) x) (ee i)
  refine z.2.trans (integral_mono z.1 (h.i (by intros;fun_prop (disch:=exact w))) fun x=>?_)
  --> x : Space
  --> ⊢ 2 * ∑ i, -(fderiv ℝ (u i) x) (ee i) ≤ 4 * ‖fderiv ℝ f x‖ ^ 2 - f x ^ 2 / (‖x - c‖ ^ 2 + e)
  have k (d) : 2*fderiv ℝ (u d) x (ee d)≥ -4*fderiv ℝ f x (ee d)^2+2*f x^2*(‖x-c‖^2+e)⁻¹-5*f x^2*(‖x-c‖^2+e)⁻¹^2*(x d-c d)^2 := by
    have a:=(hasDerivAt_inv (w x)).comp_hasFDerivAt x (((hasFDerivAt_id x).sub_const c).norm_sq.add_const e)
    --> a : HasFDerivAt ((fun y => y⁻¹) ∘ fun x => ‖id x - c‖ ^ 2 + e) (-((‖x - c‖ ^ 2 + e) ^ 2)⁻¹ • 2 • (innerSL ℝ) (id x - c) ∘SL ContinuousLinearMap.id ℝ Space) x
    have b:HasFDerivAt (u d) _ x:=(h.f x).hasFDerivAt.mul ((h.f x).hasFDerivAt.mul (((EuclideanSpace.proj (𝕜:=ℝ) d).hasFDerivAt.sub_const (c d)).mul a))
    --> b : HasFDerivAt (u d) (f x • (f x • (((EuclideanSpace.proj d) x - c.ofLp d) • -((‖x - c‖ ^ 2 + e) ^ 2)⁻¹ • 2 • (innerSL ℝ) (id x - c) ∘SL ContinuousLinearMap.id ℝ Space + (‖x - c‖ ^ 2 + e)⁻¹ • EuclideanSpace.proj d) + ((x.ofLp d - c.ofLp d) * (‖x - c‖ ^ 2 + e)⁻¹) • fderiv ℝ f x) + (f x * ((x.ofLp d - c.ofLp d) * (‖x - c‖ ^ 2 + e)⁻¹)) • fderiv ℝ f x) x
    have:=sq_nonneg (2*fderiv ℝ f x (ee d)+f x*(x d-c d)*(‖x-c‖^2+e)⁻¹)
    --> this : 0 ≤ (2 * (fderiv ℝ f x) (ee d) + f x * (x.ofLp d - c.ofLp d) * (‖x - c‖ ^ 2 + e)⁻¹) ^ 2
    rw [b.fderiv];simp [ee,EuclideanSpace.inner_single_right] at this ⊢;simp only [←inv_pow];/-> this : 0 ≤ (2 * (fderiv ℝ f x) (EuclideanSpace.single d 1) + f x * (x.ofLp d - c.ofLp d) * (‖x - c‖ ^ 2 + e)⁻¹) ^ 2  ⊢ (long) -/ linarith
  have a:f x^2*(‖x-c‖^2+e)⁻¹^2*((x 0-c 0)^2+(x 1-c 1)^2+(x 2-c 2)^2+e)=f x^2*(‖x-c‖^2+e)⁻¹ := by
    have:=nsq (x-c);simp only [PiLp.sub_apply] at this;rw [←this];/-> this : ‖x - c‖ ^ 2 = (x.ofLp 0 - c.ofLp 0) ^ 2 + (x.ofLp 1 - c.ofLp 1) ^ 2 + (x.ofLp 2 - c.ofLp 2) ^ 2  ⊢ f x ^ 2 * (‖x - c‖ ^ 2 + e)⁻¹ ^ 2 * (‖x - c‖ ^ 2 + e) = f x ^ 2 * (‖x - c‖ ^ 2 + e)⁻¹ -/ field_simp
  have b:0≤f x^2*(‖x-c‖^2+e)⁻¹^2*e := by positivity
  simp only [nd,Fin.sum_univ_three,div_eq_mul_inv];/-> ⊢ 2 * (-(fderiv ℝ (u 0) x) (ee 0) + -(fderiv ℝ (u 1) x) (ee 1) + -(fderiv ℝ (u 2) x) (ee 2)) ≤ 4 * ((fderiv ℝ f x) (ee 0) ^ 2 + (fderiv ℝ f x) (ee 1) ^ 2 + (fderiv ℝ f x) (ee 2) ^ 2) - f x ^ 2 * (‖x - c‖ ^ 2 + e)⁻¹ -/ linarith [k 0,k 1,k 2]
lemma hardy (h:Sm f) (i) {c:(ι→Space) → Space} (cc:Continuous c) (k:∀x y,c (update x i y)=c x) (n:∀ᵐx:ι→Space,x i≠c x) : Ps fun x=>4*Tk f i x-f x^2/‖x i-c x‖^2 := by
  let F (m:ℕ) (x:ι→Space) := f x^2/(‖x i-c x‖^2+1/(m+1))
  have I (m) : Integrable (F m) := by unfold F;/-> ⊢ Integrable (fun x => f x ^ 2 / (‖x i - c x‖ ^ 2 + 1 / (↑m + 1))) volume -/ exact h.i (by intros;/-> a✝¹ : Continuous f;  a✝ : Continuous (fderiv ℝ f)  ⊢ Continuous fun x => f x ^ 2 / (‖x i - c x‖ ^ 2 + 1 / (↑m + 1)) -/ fun_prop (disch:=intros;/-> x✝ : ι → Space  ⊢ ‖x✝ i - c x✝‖ ^ 2 + 1 / (↑m + 1) ≠ 0 -/ positivity))
  have T:=(h.t i).const_mul 4
  --> T : Integrable (fun x => 4 * Tk f i x) volume
  have b (m) : ∫x,F m x≤∫x,4*Tk f i x := by
    rw [←sub_nonneg,←integral_sub T (I m)];refine (sl1 i (T.sub (I m)) fun x=>?_).2
    --> x : ι → Space  ⊢ 0 ≤ ∫ (y : Space), ((fun x => 4 * Tk f i x) - F m) (update x i y)
    simp only [Pi.sub_apply,F,Tku h,update_idem,update_self,k];/-> ⊢ 0 ≤ ∫ (y : Space), 4 * ‖fderiv ℝ (fun y => f (update x i y)) y‖ ^ 2 - f (update x i y) ^ 2 / (‖y - c x‖ ^ 2 + 1 / (↑m + 1)) -/ exact hardy0 (h.u x i) _ (by positivity)
  have l:∫⁻x,.ofReal (f x^2/‖x i-c x‖^2)≤ENNReal.ofReal (∫x,4*Tk f i x) := by
    refine le_trans (lintegral_mono_ae ?_) ((lintegral_liminf_le' (u:=Filter.atTop) fun m=>(I m).1.aemeasurable.ennreal_ofReal).trans (Filter.liminf_le_of_frequently_le' (.of_forall fun m=>?_)))
    --> ⊢ ∀ᵐ (a : ι → Space), ENNReal.ofReal (f a ^ 2 / ‖a i - c a‖ ^ 2) ≤ Filter.liminf (fun i => ENNReal.ofReal (F i a)) Filter.atTop
    · filter_upwards [n] with x n;refine (ENNReal.tendsto_ofReal (tendsto_const_nhds.div ?_ (by simpa [sub_eq_zero]))).liminf_eq.ge
      --> x : ι → Space;  n : x i ≠ c x
      --> ⊢ Filter.Tendsto (fun i_1 => ‖x i - c x‖ ^ 2 + 1 / (↑i_1 + 1)) Filter.atTop (nhds (‖x i - c x‖ ^ 2))
      simpa using (tendsto_one_div_add_atTop_nhds_zero_nat (𝕜:=ℝ)).const_add (‖x i-c x‖^2)
    --> m : ℕ
    --> ⊢ ∫⁻ (a : ι → Space), ENNReal.ofReal (F m a) ≤ ENNReal.ofReal (∫ (x : ι → Space), 4 * Tk f i x)
    rw [←ofReal_integral_eq_lintegral_ofReal (I m) (.of_forall fun x=>by dsimp [F];positivity)];/-> ⊢ ENNReal.ofReal (∫ (x : ι → Space), F m x) ≤ ENNReal.ofReal (∫ (x : ι → Space), 4 * Tk f i x) -/ exact ENNReal.ofReal_le_ofReal (b m)
  have p:0≤ᵐ[volume] fun x=>f x^2/‖x i-c x‖^2 := .of_forall fun x=>by dsimp;/-> x : ι → Space  ⊢ 0 ≤ f x ^ 2 / ‖x i - c x‖ ^ 2 -/ positivity
  have J:Integrable fun x=>f x^2/‖x i-c x‖^2 := ⟨Measurable.aestronglyMeasurable (by have:=h.c;fun_prop),(hasFiniteIntegral_iff_ofReal p).2 (l.trans_lt ENNReal.ofReal_lt_top)⟩
  refine ⟨T.sub J,?_⟩;rw [integral_sub T J,sub_nonneg]
  --> ⊢ ∫ (a : ι → Space), f a ^ 2 / ‖a i - c a‖ ^ 2 ≤ ∫ (a : ι → Space), 4 * Tk f i a
  rwa [←ofReal_integral_eq_lintegral_ofReal J p,ENNReal.ofReal_le_ofReal_iff (by unfold Tk;positivity)] at l
end Z
end

noncomputable section
namespace Z
open MeasureTheory Real Finset Numerics
set_option maxHeartbeats 1000000
open Function
variable {ι:Type} [Fintype ι] [DecidableEq ι] {f:(ι→Space) → ℝ}
def Pj (f:(ι→Space) → ℝ) (g:Space→ℝ) (i) (x:ι→Space) := g (x i)*∫y,g y*f (update x i y)
def Anti (f:(ι→Space) → ℝ) := ∀i j,i≠j→∀x,f (x∘Equiv.swap i j)= -f x
lemma cball {E:Type} [NormedAddCommGroup E] [ProperSpace E] {f:E→ℝ} : HasCompactSupport f↔∃r>0,∀x,f x≠0→‖x‖≤r := by
  constructor
  --> ⊢ HasCompactSupport f → ∃ r > 0, ∀ (x : E), f x ≠ 0 → ‖x‖ ≤ r
  · intro h;obtain ⟨r,p,k⟩:=h.isBounded.exists_pos_norm_le;/-> h : HasCompactSupport f;  r : ℝ;  p : r > 0;  k : ∀ x ∈ tsupport f, ‖x‖ ≤ r -/ exact ⟨r,p,fun x n=>k x (subset_tsupport _ n)⟩
  --> ⊢ (∃ r > 0, ∀ (x : E), f x ≠ 0 → ‖x‖ ≤ r) → HasCompactSupport f
  rintro ⟨r,_,k⟩;/-> r : ℝ;  left✝ : r > 0;  k : ∀ (x : E), f x ≠ 0 → ‖x‖ ≤ r -/ exact .intro (isCompact_closedBall 0 r) fun x n=>by by_contra z;/-> x : E;  n : x ∉ Metric.closedBall 0 r;  z : ¬f x = 0  ⊢ False -/ exact n (by simpa using k x z)
lemma Sm.b (h:Sm f) : ∃r>0,∀x,f x≠0→∀i,‖x i‖≤r := by
  obtain ⟨r,p,k⟩:=cball.1 h.k;/-> r : ℝ;  p : r > 0;  k : ∀ (x : ι → Space), f x ≠ 0 → ‖x‖ ≤ r -/ exact ⟨r,p,fun x n i=>(norm_le_pi_norm x i).trans (k x n)⟩
lemma pau0 (h:Sm f) (A:Anti f) {g:Space→ℝ} (c:Continuous g) (k:HasCompactSupport g) : (∀i,Continuous (Pj f g i))∧∑i,∫x,Pj f g i x*f x≤(∫y,g y^2)*∫x,f x^2 := by
  have fc:=h.c;obtain ⟨r,rp,R⟩:=h.b;obtain ⟨s,sp,S⟩:=cball.1 k
  --> fc : Continuous f;  r : ℝ;  rp : r > 0;  R : ∀ (x : ι → Space), f x ≠ 0 → ∀ (i : ι), ‖x i‖ ≤ r;  s : ℝ
  --> sp : s > 0;  S : ∀ (x : Space), g x ≠ 0 → ‖x‖ ≤ s
  have C (i) : Continuous (Pj f g i) := .mul (by fun_prop) (continuousOn_univ.1 (continuousOn_integral_of_compact_support k (Continuous.continuousOn (by unfold uncurry;fun_prop)) fun x y _ n=>by simp [image_eq_zero_of_notMem_tsupport n]))
  have K (i) : HasCompactSupport (Pj f g i) := cball.2 ⟨r+s,by positivity,fun x n=>(pi_norm_le_iff_of_nonneg (by positivity)).2 fun j=>by
    --> i : ι;  x : ι → Space;  n : Pj f g i x ≠ 0;  j : ι  ⊢ ‖x j‖ ≤ r + s
    by_cases e:j=i;rw [e];/-> e : j = i  ⊢ ‖x i‖ ≤ r + s -/ linarith [S _ (left_ne_zero_of_mul n)]
    --> e : ¬j = i
    obtain ⟨y,z⟩:∃y,f (update x i y)≠0 := by contrapose! n;/-> n : ∀ (y : Space), f (update x i y) = 0  ⊢ Pj f g i x = 0 -/ simp [Pj,n]
    have:=R _ z j;rw [update_of_ne e] at this;/-> this : ‖x j‖ ≤ r -/ linarith⟩
  have I (i j) : Integrable fun x=>Pj f g i x*Pj f g j x := ((C i).mul (C j)).integrable_of_hasCompactSupport (K i).mul_right
  have J (i) : Integrable fun x=>Pj f g i x*f x := h.i
  refine ⟨C,?_⟩
  --> ⊢ ∑ i, ∫ (x : ι → Space), Pj f g i x * f x ≤ (∫ (y : Space), g y ^ 2) * ∫ (x : ι → Space), f x ^ 2
  by_cases z:∀y,g y=0;/-> z : ∀ (y : Space), g y = 0 -/ simp [Pj,z]
  --> z : ¬∀ (y : Space), g y = 0
  push Not at z;obtain ⟨y,z⟩:=z
  --> y : Space;  z : g y ≠ 0
  have np:0<∫y,g y^2 := by simp only [sq];/-> ⊢ 0 < ∫ (y : Space), g y * g y -/ exact (c.mul c).integral_pos_of_hasCompactSupport_nonneg_nonzero k.mul_right (fun _=>mul_self_nonneg _) (mul_ne_zero z z)
  set n:=∫y,g y^2
  --> ⊢ ∑ i, ∫ (x : ι → Space), Pj f g i x * f x ≤ n * ∫ (x : ι → Space), f x ^ 2
  have O (i j) : HI (fun x=>Pj f g i x*Pj f g j x) (if i=j then n*∫x,Pj f g i x*f x else 0) := by
    refine ⟨I i j,?_⟩;split_ifs with e
    --> e : i = j
    --> ⊢ ∫ (x : ι → Space), (fun x => Pj f g i x * Pj f g j x) x = n * ∫ (x : ι → Space), Pj f g i x * f x
    · subst e;rw [←integral_const_mul];refine sle i (I i i) ((J i).const_mul n) fun x=>?_
      --> x : ι → Space
      --> ⊢ ∫ (y : Space), Pj f g i (update x i y) * Pj f g i (update x i y) = ∫ (y : Space), n * (Pj f g i (update x i y) * f (update x i y))
      simp only [Pj,update_self,update_idem];generalize e:(∫y,g y*f (update x i y))=a
      --> a : ℝ;  e : ∫ (y : Space), g y * f (update x i y) = a
      --> ⊢ ∫ (y : Space), g y * a * (g y * a) = ∫ (y : Space), n * (g y * a * f (update x i y))
      simp only [show ∀b,b*a*(b*a)=b^2*a^2 by intro;ring];simp only [mul_right_comm _ a,integral_const_mul,integral_mul_const,e,n];/-> ⊢ (∫ (a : Space), g a ^ 2) * a ^ 2 = (∫ (a : Space), g a ^ 2) * (a * a) -/ ring
    --> e : ¬i = j  ⊢ ∫ (x : ι → Space), (fun x => Pj f g i x * Pj f g j x) x = 0
    rw [←integral_zero (ι→Space) ℝ (μ:=volume)];refine sle i (I i j) (integrable_zero ..) fun x=>?_
    --> x : ι → Space  ⊢ ∫ (y : Space), Pj f g i (update x i y) * Pj f g j (update x i y) = ∫ (y : Space), 0
    let F (y z) := g y*(g z*f (update (update x i y) j z))
    have w:=integral_integral_swap_of_hasCompactSupport (f:=F) (μ:=volume) (ν:=volume) (by unfold uncurry F;fun_prop) (cball.2 ⟨s,sp,fun x n=>max_le (S _ (left_ne_zero_of_mul n)) (S _ (left_ne_zero_of_mul (right_ne_zero_of_mul n)))⟩)
    --> w : ∫ (x : Space) (y : Space), F x y = ∫ (y : Space) (x : Space), F x y
    have v:∫z,∫y,F y z= -∫z,∫y,F z y := by
      simp only [←integral_neg];congr! 4 with z y
      --> z✝ : g y✝ ≠ 0;  z : Space  ⊢ F y z = -F z y
      have:update (update x i y) j z=update (update x i z) j y∘Equiv.swap i j := by funext l;simp only [comp,update_apply,Equiv.swap_apply_def];/-> l : ι  ⊢ (if l = j then z else if l = i then y else x l) = if (if l = i then j else if l = j then i else l) = j then y else if (if l = i then j else if l = j then i else l) = i then z else x (if l = i then j else if l = j then i else l) -/ grind
      simp only [F];rw [this,A i j e];/-> ⊢ g y * (g z * -f (update (update x i z) j y)) = -(g z * (g y * f (update (update x i z) j y))) -/ ring
    have u:(∫y,∫z,F y z)*((∫y,g y*f (update x i y))*g (x j))=0 := mul_eq_zero_of_left (by linarith) _
    rw [integral_zero,←u,←integral_mul_const];congr 1;ext y;simp only [Pj,F,update_self,update_idem,update_of_ne (Ne.symm e),integral_const_mul];/-> z : g y✝ ≠ 0  ⊢ (g y * ∫ (y : Space), g y * f (update x i y)) * (g (x j) * ∫ (y_1 : Space), g y_1 * f (update (update x i y) j y_1)) = (g y * ∫ (y_1 : Space), g y_1 * f (update (update x i y) j y_1)) * ((∫ (y : Space), g y * f (update x i y)) * g (x j)) -/ ring
  have H:=((HI.sum univ fun i _=>HI.sum univ fun j _=>O i j).add ((HI.sum univ fun i _=>⟨J i,rfl⟩).mul (-2*n))).add (HI.mul (F:=fun x=>f x^2) ⟨h.i,rfl⟩ (n^2))
  --> H : HI (fun x => ∑ i, ∑ i_1, Pj f g i x * Pj f g i_1 x + -2 * n * ∑ i, Pj f g i x * f x + n ^ 2 * f x ^ 2) (((∑ i, ∑ i_1, if i = i_1 then n * ∫ (x : ι → Space), Pj f g i x * f x else 0) + -2 * n * ∑ i, ∫ (x : ι → Space), Pj f g i x * f x) + n ^ 2 * ∫ (x : ι → Space), (fun x => f x ^ 2) x)
  have:=le_of_le_of_eq (integral_nonneg fun x=>by simp only [←mul_sum,←sum_mul,Pi.zero_apply];linarith [sq_nonneg (∑i,Pj f g i x-n*f x)]) H.2
  --> this : 0 ≤ ((∑ i, ∑ i_1, if i = i_1 then n * ∫ (x : ι → Space), Pj f g i x * f x else 0) + -2 * n * ∑ i, ∫ (x : ι → Space), Pj f g i x * f x) + n ^ 2 * ∫ (x : ι → Space), (fun x => f x ^ 2) x
  simp only [sum_ite_eq,mem_univ,if_true,←mul_sum] at this
  --> this : 0 ≤ ((n * …) + -2 * n * ∑ i, ∫ (x : ι → Space), Pj f g i x * f x) + n ^ 2 * ∫ (x : ι → Space), f x ^ 2
  exact le_of_mul_le_mul_left (by linarith) np
lemma pau1 (h:Sm f) (A:Anti f) {g:Space→ℝ} (c:Continuous g) (k:Integrable fun x=>g x^2) : (∀i,Integrable fun x=>Pj f g i x*f x)∧∑i,∫x,Pj f g i x*f x≤(∫y,g y^2)*∫x,f x^2 := by
  obtain ⟨r,rp,R⟩:=h.b
  --> r : ℝ;  rp : r > 0;  R : ∀ (x : ι → Space), f x ≠ 0 → ∀ (i : ι), ‖x i‖ ≤ r
  let b:ContDiffBump (0:Space):=⟨r,r+1,rp,by linarith⟩
  obtain ⟨C,l⟩:=pau0 h A (g:=fun x=>g x*b x) (c.mul b.continuous) b.hasCompactSupport.mul_left
  --> C : ∀ (i : ι), Continuous (Pj f (fun x => g x * ↑b x) i)
  --> l : ∑ i, ∫ (x : ι → Space), Pj f (fun x => g x * ↑b x) i x * f x ≤ (∫ (y : Space), (g y * ↑b y) ^ 2) * ∫ (x : ι → Space), f x ^ 2
  have e (x i) : g (x i)*b (x i)*f x=g (x i)*f x := by
    by_cases z:f x=0;simp [z];/-> z : ¬f x = 0 -/ rw [b.one_of_mem_closedBall (by simpa using R x z i),mul_one]
  have E (i x) : Pj f g i x*f x=Pj f (fun x=>g x*b x) i x*f x := by
    have t (y):=e (update x i y) i;simp only [update_self] at t;simp only [Pj,t];rw [mul_right_comm,←e];/-> t : ∀ (y : Space), g y * ↑b y * f (update x i y) = g y * f (update x i y)  ⊢ g (x i) * ↑b (x i) * f x * ∫ (y : Space), g y * f (update x i y) = (g (x i) * ↑b (x i) * ∫ (y : Space), g y * f (update x i y)) * f x -/ ring
  simp only [E];refine ⟨fun i=>h.i (fun a _=>(C i).mul a),l.trans (mul_le_mul_of_nonneg_right (integral_mono_of_nonneg (.of_forall fun _=>sq_nonneg _) k (.of_forall fun x=>?_)) (by positivity))⟩
  --> x : Space  ⊢ (fun y => (g y * ↑b y) ^ 2) x ≤ (fun y => g y ^ 2) x
  simp only [mul_pow];/-> ⊢ g x ^ 2 * ↑b x ^ 2 ≤ g x ^ 2 -/ exact mul_le_of_le_one_right (sq_nonneg _) (pow_le_one₀ b.nonneg b.le_one)
lemma pau2 (h:Sm f) (A:Anti f) {k V t} (L:Low k V t) : 0≤∫x,∑i,(k/2*Tk f i x+V (x i)*f x^2)+t*f x^2 := by
  obtain ⟨c,κ,_,g,p,q,r⟩:=L
  --> c : Continuous V;  κ : Type;  w✝ : Fintype κ;  g : κ → Space → ℝ
  --> p : ∀ (i : κ), Continuous (g i) ∧ Integrable (fun x => g i x ^ 2) volume
  --> q : ∑ i, ∫ (x : Space), g i x ^ 2 ≤ t
  --> r : ∀ (f : Space → ℝ), Sm f → 0 ≤ En k V f + ∑ i, (∫ (x : Space), g i x * f x) ^ 2
  have P (a):=pau1 h A (p a).1 (p a).2
  --> P : ∀ (a : κ), (∀ (i : ι), Integrable (fun x => Pj f (g a) i x * f x) volume) ∧ ∑ i, ∫ (x : ι → Space), Pj f (g a) i x * f x ≤ (∫ (y : Space), g a y ^ 2) * ∫ (x : ι → Space), f x ^ 2
  have I (i) : Integrable fun x=>k/2*Tk f i x+V (x i)*f x^2 := by unfold Tk;/-> ⊢ Integrable (fun x => k / 2 * ∑ d, (fderiv ℝ f x) (Pi.single i (ee d)) ^ 2 + V (x i) * f x ^ 2) volume -/ exact h.i
  rw [((HI.sum univ fun i _=>⟨I i,rfl⟩).add (HI.mul (F:=fun x=>f x^2) ⟨h.i,rfl⟩ t)).2]
  --> ⊢ 0 ≤ (∑ i, ∫ (x : ι → Space), k / 2 * Tk f i x + V (x i) * f x ^ 2) + t * ∫ (x : ι → Space), (fun x => f x ^ 2) x
  have H (i):=HI.add ⟨I i,rfl⟩ (HI.sum univ fun a _=>⟨(P a).1 i,rfl⟩)
  --> H : ∀ (i : ι), HI (fun x => k / 2 * Tk f i x + V (x i) * f x ^ 2 + ∑ i_1, Pj f (g i_1) i x * f x) ((∫ (x : ι → Space), k / 2 * Tk f i x + V (x i) * f x ^ 2) + ∑ i_1, ∫ (x : ι → Space), Pj f (g i_1) i x * f x)
  have z:=sum_nonneg (s:=univ) fun i _=>(sl1 i (H i).1 fun x=>by
    --> i : ι;  x✝ : i ∈ univ;  x : ι → Space
    --> ⊢ 0 ≤ ∫ (y : Space), k / 2 * Tk f i (update x i y) + V (update x i y i) * f (update x i y) ^ 2 + ∑ i_1, Pj f (g i_1) i (update x i y) * f (update x i y)
    have u:=h.u x i
    --> u : Sm fun y => f (update x i y)
    simp only [Tku h,Pj,update_self,update_idem]
    --> ⊢ 0 ≤ ∫ (y : Space), k / 2 * ‖fderiv ℝ (fun y => f (update x i y)) y‖ ^ 2 + V y * f (update x i y) ^ 2 + ∑ x_1, (g x_1 y * ∫ (y : Space), g x_1 y * f (update x i y)) * f (update x i y)
    refine (r _ u).trans_eq (HI.add ⟨Eni k c u,rfl⟩ (HI.sum univ fun a _=>?_)).2.symm
    --> a : κ;  x✝ : a ∈ univ
    --> ⊢ HI (fun y => (g a y * ∫ (y : Space), g a y * f (update x i y)) * f (update x i y)) ((∫ (x_1 : Space), g a x_1 * f (update x i x_1)) ^ 2)
    have:=(p a).1
    --> this : Continuous (g a)
    exact ⟨u.i (fun a _=>(this.mul continuous_const).mul a),by simp only [mul_right_comm _ (integral _ _),integral_mul_const,sq]⟩).2.trans_eq (H i).2
  --> z : 0 ≤ ∑ i, ((∫ (x : ι → Space), k / 2 * Tk f i x + V (x i) * f x ^ 2) + ∑ i_1, ∫ (x : ι → Space), Pj f (g i_1) i x * f x)
  rw [sum_add_distrib,sum_comm] at z
  --> z : 0 ≤ (∑ x, ∫ (x_1 : ι → Space), k / 2 * Tk f x x_1 + V (x_1 x) * f x_1 ^ 2) + ∑ y, ∑ x, ∫ (x_1 : ι → Space), Pj f (g y) x x_1 * f x_1
  have y:=sum_le_sum (s:=univ) fun a _=>(P a).2
  --> y : ∑ i, ∑ i_1, ∫ (x : ι → Space), Pj f (g i) i_1 x * f x ≤ ∑ i, (∫ (y : Space), g i y ^ 2) * ∫ (x : ι → Space), f x ^ 2
  rw [←sum_mul] at y;/-> y : … ≤ (∑ i, ∫ (y : Space), g i y ^ 2) * ∫ (x : ι → Space), f x ^ 2 -/ linarith [mul_le_mul_of_nonneg_right q (show 0≤∫x,f x^2 by positivity)]
lemma pau3 (h:Sm f) (p:ι→Prop) [DecidablePred p] (A:∀i j,i≠j→p i→p j→∀x,f (x∘Equiv.swap i j)= -f x) (j) (n:¬p j) {k} {V:Space→Space→ℝ} {t:Space→ℝ} (L:∀c,Low k (V c) (t c)) (a:Continuous ↿V) (b:Continuous t) : Ps fun x=>∑i with p i,(k/2*Tk f i x+V (x j) (x i)*f x^2)+t (x j)*f x^2 := slp p (by unfold Tk;exact h.i) fun x=>by
  --> ⊢ 0 ≤ ∫ (y : Subtype p → Space), ∑ i with p i, (k / 2 * Tk f i (glu p x y) + V (glu p x y j) (glu p x y i) * f (glu p x y) ^ 2) + t (glu p x y j) * f (glu p x y) ^ 2
  have e (y) (i:Subtype p) : glu p x y i=y i := by simp [glu,i.2]
  have s:Sm fun y=>f (glu p x y) := h.cp (contDiff_pi.2 fun i=>by unfold glu;split_ifs <;> fun_prop) (fun x i=>x i) (by fun_prop) fun y=>funext (e y)
  refine (pau2 s (fun a b n y=>?_) (L (x j))).trans_eq ?_
  --> a b : Subtype p;  n : a ≠ b;  y : Subtype p → Space
  --> ⊢ f (glu p x (y ∘ ⇑(Equiv.swap a b))) = -f (glu p x y)
  · rw [←A a b (Subtype.coe_ne_coe.2 n) a.2 b.2];congr 1;funext l;simp only [glu,comp,Equiv.swap_apply_def];/-> l : ι  ⊢ (if h : p l then y (if ⟨l, h⟩ = a then b else if ⟨l, h⟩ = b then a else ⟨l, h⟩) else x l) = if h : p (if l = ↑a then ↑b else if l = ↑b then ↑a else l) then y ⟨if l = ↑a then ↑b else if l = ↑b then ↑a else l, ⋯⟩ else x (if l = ↑a then ↑b else if l = ↑b then ↑a else l) -/ grind
  --> ⊢ ∫ (x_1 : Subtype p → Space), ∑ i, (k / 2 * Tk (fun y => f (glu p x y)) i x_1 + V (x j) (x_1 i) * f (glu p x x_1) ^ 2) + t (x j) * f (glu p x x_1) ^ 2 = …
  congr 1;ext y;rw [sum_subtype (p:=p) (filter _ _) (by simp),show glu p x y j=x j from dif_neg n];congr 2;ext i
  --> y : Subtype p → Space;  i : Subtype p
  --> ⊢ k / 2 * Tk (fun y => f (glu p x y)) i y + V (x j) (y i) * f (glu p x y) ^ 2 = k / 2 * Tk f (↑i) (glu p x y) + V (x j) (glu p x y ↑i) * f (glu p x y) ^ 2
  have this (z) : glu p x (update y i z)=update (glu p x y) i z := by funext l;simp only [glu,update_apply];/-> l : ι  ⊢ (if h : p l then if ⟨l, ⋯⟩ = i then z else y ⟨l, ⋯⟩ else x l) = if l = ↑i then z else if h : p l then y ⟨l, h⟩ else x l -/ grind
  simp only [Tku h,Tku s,e,this]
end Z
end

noncomputable section
namespace Z
open MeasureTheory Real Finset Numerics
set_option maxHeartbeats 1000000
open Function Equiv
variable {ι:Type} [Fintype ι] [DecidableEq ι]
lemma hprod {r:ι→Space→ℝ} (h:∀i,Integrable (r i)) : HI (fun x:ι→Space=>∏i,r i (x i)) (∏i,∫y,r i y) := ⟨Integrable.fintype_prod h,integral_fintype_prod_eq_prod r⟩
lemma hp1 {r:ι→Space→ℝ} (h:∀i,Integrable (r i)) (i) {u v} (U:HI u v) : HI (fun x:ι→Space=>u (x i)*∏k∈univ.erase i,r k (x k)) (v*∏k∈univ.erase i,∫y,r k y) := by
  refine (hprod (r:=update r i u) fun k=>by rw [update_apply];split_ifs;exacts [U.1,h k]).eq (fun x=>?_) ?_
  --> x : ι → Space  ⊢ ∏ i_1, update r i u i_1 (x i_1) = u (x i) * ∏ k ∈ univ.erase i, r k (x k)
  all_goals rw [←mul_prod_erase _ _ (mem_univ i)];simp only [update_self,U.2];congr 1;exact prod_congr rfl fun k K=>by rw [update_of_ne (ne_of_mem_erase K)]
def Bc {E:Type} [TopologicalSpace E] (w:E→ℝ) := Continuous w∧∃c,∀x,‖w x‖≤c
lemma Bc.i {E:Type} [TopologicalSpace E] [MeasureSpace E] [OpensMeasurableSpace E] {w f:E→ℝ} (h:Bc w) (k:Integrable f) : Integrable fun x=>w x*f x := k.bdd_mul h.1.aestronglyMeasurable (.of_forall h.2.choose_spec)
lemma Bc.cp {E F:Type} [TopologicalSpace E] [TopologicalSpace F] {w:E→ℝ} (h:Bc w) (u:F→E) (c:Continuous u:=by fun_prop) : Bc fun x=>w (u x) := ⟨h.1.comp c,h.2.imp fun _ h _=>h _⟩
lemma hp2 {r:ι→Space→ℝ} (h:∀i,Integrable (r i)) {i j} (n:j≠i) {w:Space→ℝ} (W:Bc w) : HI (fun x:ι→Space=>w (x i-x j)*∏k,r k (x k)) ((∫y,r i y*∫z,w (y-z)*r j z)*∏k∈(univ.erase j).erase i,∫y,r k y) := by
  obtain ⟨u,U⟩:∃u:Space→ℝ,HI u 1:=⟨(default:ContDiffBump (0:Space)).normed volume,ContDiffBump.integrable_normed _,ContDiffBump.integral_normed _⟩
  let v (y):=r i y*∫z,w (y-z)*r j z
  have V:Integrable v := by
    have:=((W.cp fun p:Space×Space=>p.1-p.2).i ((h i).mul_prod (h j))).integral_prod_left
    --> this : Integrable (fun x => ∫ (y : Space), w ((x, y).1 - (x, y).2) * (r i (x, y).1 * r j (x, y).2)) volume
    simpa only [mul_left_comm (w _),integral_const_mul] using this
  have H:=hp1 (r:=update r i v) (fun k=>by rw [update_apply];split_ifs;exacts [V,h k]) j U
  --> H : HI (fun x => u (x j) * ∏ k ∈ univ.erase j, update r i v k (x k)) (1 * ∏ k ∈ univ.erase j, ∫ (y : Space), update r i v k y)
  have I:=(W.cp fun x:ι→Space=>x i-x j).i (hprod h).1
  --> I : Integrable (fun x => w (x i - x j) * ∏ i, r i (x i)) volume
  have m:i∈univ.erase j := by simp [n.symm]
  have e (F:ι→(Space→ℝ) → ℝ) : ∏k∈univ.erase j,F k (update r i v k)=F i v*∏k∈(univ.erase j).erase i,F k (r k) := by
    rw [←mul_prod_erase _ _ m,update_self];congr 1;/-> ⊢ ∏ x ∈ (univ.erase j).erase i, F x (update r i v x) = ∏ k ∈ (univ.erase j).erase i, F k (r k) -/ exact prod_congr rfl fun k K=>by rw [update_of_ne (ne_of_mem_erase K)]
  refine ⟨I,(sle j I H.1 fun x=>?_).trans (by rw [H.2,one_mul,e fun _ f=>∫y,f y])⟩
  --> x : ι → Space
  --> ⊢ ∫ (y : Space), w (update x j y i - update x j y j) * ∏ i, r i (update x j y i) = ∫ (y : Space), u (update x j y j) * ∏ k ∈ univ.erase j, update r i v k (update x j y k)
  have d (y) : ∏k∈(univ.erase j).erase i,r k (update x j y k)=∏k∈(univ.erase j).erase i,r k (x k) := prod_congr rfl fun k K=>by rw [update_of_ne (ne_of_mem_erase (mem_of_mem_erase K))]
  have e (y):=e fun k f=>f (update x j y k)
  --> e : ∀ (y : Space), ∏ k ∈ univ.erase j, update r i v k (update x j y k) = v (update x j y i) * ∏ k ∈ (univ.erase j).erase i, r k (update x j y k)
  simp only [e];simp only [←mul_prod_erase _ _ (mem_univ j),←mul_prod_erase _ _ m,d,update_self,update_of_ne n.symm,←mul_assoc,integral_mul_const,U.2,v];/-> ⊢ (∫ (a : Space), w (x i - a) * r j a) * r i (x i) * ∏ k ∈ (univ.erase j).erase i, r k (x k) = (1 * r i (x i) * ∫ (z : Space), w (x i - z) * r j z) * ∏ k ∈ (univ.erase j).erase i, r k (x k) -/ ring
variable (l:ι→ℕ)
def GP:Finset (Perm ι) := {s|∀i,l (s i)=l i}
lemma GPm {s} : s∈GP l↔∀i,l (s i)=l i := by simp [GP]
def sgn (s:Perm ι):ℝ := (Perm.sign s:ℤ)
lemma sgn2 (s:Perm ι) : sgn s*sgn s=1 := by unfold sgn;norm_cast;simp
lemma sgns (s:Perm ι) {i j} (n:i≠j) : sgn (s*Equiv.swap i j)= -sgn s := by simp [sgn,n]
lemma GPs {s} (h:s∈GP l) (i j) : s*Equiv.swap i j∈GP l↔l i=l j := by
  rw [GPm] at *;simp only [Perm.mul_apply,h,swap_apply_def];/-> h : ∀ (i : ι), l (s i) = l i  ⊢ (∀ (i_1 : ι), l (if i_1 = i then j else if i_1 = j then i else i_1) = l i_1) ↔ l i = l j -/ exact ⟨fun h=>by simpa using (h i).symm,by grind⟩
lemma pe1 {s t:Perm ι} (i) (h:∀k,k≠i→s k=t k) : t=s := by
  obtain ⟨m,e⟩:=s.surjective (t i)
  by_cases a:m=i;swap;exact (a (t.injective ((h m a).symm.trans e))).elim
  ext k;by_cases b:k=i;rw [b,←e,a];exact (h k b).symm
lemma pe2 {s t:Perm ι} (i j) (h:∀k,k≠i→k≠j→s k=t k) : t=s∨t=s*Equiv.swap i j := by
  obtain ⟨m,e⟩:=s.surjective (t i)
  by_cases a:m=i;exact .inl (pe1 j (by grind))
  by_cases b:m=j;exact .inr (pe1 j (by simp only [Perm.mul_apply,swap_apply_def];grind))
  exact (a (t.injective ((h m a b).symm.trans e))).elim
variable (p:ι→SS)
def Sl (x:ι→Space) := ∑s∈GP l,sgn s*∏i,p (s i) (x i)
lemma Sld : ContDiff ℝ (⊤:ℕ∞) (Sl l p) := .sum fun s _=>contDiff_const.mul (contDiff_prod fun i _=>((p _).smooth _).comp (contDiff_apply ..))
lemma Sla {i j} (n:i≠j) (e:l i=l j) (x) : Sl l p (x∘Equiv.swap i j)= -Sl l p x := by
  rw [Sl,Sl,←sum_neg_distrib]
  --> ⊢ ∑ s ∈ GP l, sgn s * ∏ i_1, (p (s i_1)) ((x ∘ ⇑(Equiv.swap i j)) i_1) = ∑ x_1 ∈ GP l, -(sgn x_1 * ∏ i, (p (x_1 i)) (x i))
  refine sum_nbij' (·*Equiv.swap i j) (·*Equiv.swap i j) (fun s h=>(GPs l h i j).2 e) (fun s h=>(GPs l h i j).2 e) (by simp) (by simp) fun s _=>?_
  --> s : Perm ι;  x✝ : s ∈ GP l
  --> ⊢ … = -(sgn (s * Equiv.swap i j) * ∏ i_1, (p ((s * Equiv.swap i j) i_1)) (x i_1))
  rw [sgns s n,←Equiv.prod_comp (Equiv.swap i j)];/-> ⊢ sgn s * ∏ i_1, (p (s ((Equiv.swap i j) i_1))) ((x ∘ ⇑(Equiv.swap i j)) ((Equiv.swap i j) i_1)) = -(-sgn s * …) -/ simp
def S1 (u:ι→SS) (i) (x:ι→Space) := ∑s∈GP l,sgn s*(u (s i) (x i)*∏k∈univ.erase i,p (s k) (x k))
lemma S1e (i x) : S1 l p p i x=Sl l p x := sum_congr rfl fun s _=>by rw [←mul_prod_erase _ _ (mem_univ i)]
lemma S1d (i d x) : fderiv ℝ (Sl l p) x (Pi.single i (ee d))=S1 l p (fun a=>D d (p a)) i x := by
  have:HasFDerivAt (Sl l p) _ x:=HasFDerivAt.fun_sum (u:=GP l) fun s _=>(HasFDerivAt.finset_prod (u:=univ) fun k _=>((p (s k)).differentiableAt.hasFDerivAt.comp x (hasFDerivAt_apply (𝕜:=ℝ) k x))).const_mul (sgn s)
  --> this : HasFDerivAt (Sl l p) (∑ i ∈ GP l, sgn i • ∑ i_1, (∏ j ∈ univ.erase i_1, (⇑(p (i j)) ∘ fun f => f j) x) • fderiv ℝ (⇑(p (i i_1))) (x i_1) ∘SL ContinuousLinearMap.proj i_1) x
  rw [this.fderiv,ContinuousLinearMap.sum_apply];refine sum_congr rfl fun s _=>?_
  --> s : Perm ι;  x✝ : s ∈ GP l
  --> ⊢ (sgn s • ∑ i, (∏ j ∈ univ.erase i, (⇑(p (s j)) ∘ fun f => f j) x) • fderiv ℝ (⇑(p (s i))) (x i) ∘SL ContinuousLinearMap.proj i) (Pi.single i (ee d)) = sgn s * (((fun a => (D d) (p a)) (s i)) (x i) * ∏ k ∈ univ.erase i, (p (s k)) (x k))
  simp;left;rw [sum_eq_single i (by intro k _ n;simp [n]) (by simp)];/-> ⊢ (∏ x_1 ∈ univ.erase i, (p (s x_1)) (x x_1)) * (fderiv ℝ (⇑(p (s i))) (x i)) (Pi.single i (ee d) i) = ((D d) (p (s i))) (x i) * ∏ k ∈ univ.erase i, (p (s k)) (x k) -/ simp [Da,mul_comm]
variable {l p} (o:∀a b,l a=l b→∫x,p a x*p b x=if a=b then 1 else 0)
include o
lemma dlt {s t} (S:s∈GP l) (T:t∈GP l) (A:Finset ι) : ∏k∈A,∫x,p (s k) x*p (t k) x=if ∀k∈A,s k=t k then 1 else 0 := by
  rw [GPm] at S T;simp only [fun k=>o _ _ ((S k).trans (T k).symm),prod_boole];/-> S : ∀ (i : ι), l (s i) = l i;  T : ∀ (i : ι), l (t i) = l i  ⊢ (if ∀ i ∈ A, s i = t i then 1 else 0) = if ∀ k ∈ A, s k = t k then 1 else 0 -/ congr
lemma SC1 (u:ι→SS) (i) {w:Space→ℝ} (W:Bc w) : HI (fun x=>w (x i)*S1 l p u i x^2) (∑s∈GP l,∫y,w y*(u (s i) y*u (s i) y)) := by
  refine (HI.sum (GP l) fun s _=>HI.sum (GP l) fun t _=>(hp1 (fun k=>imul (p (s k)) (p (t k))) i ⟨W.i (imul (u (s i)) (u (t i))),rfl⟩).mul (sgn s*sgn t)).eq (fun x=>?_) (sum_congr rfl fun s S=>?_)
  --> x : ι → Space
  --> ⊢ ∑ i_1 ∈ GP l, ∑ i_2 ∈ GP l, sgn i_1 * sgn i_2 * (w (x i) * ((u (i_1 i)) (x i) * (u (i_2 i)) (x i)) * ∏ k ∈ univ.erase i, (p (i_1 k)) (x k) * (p (i_2 k)) (x k)) = w (x i) * S1 l p u i x ^ 2
  · rw [S1,sq,sum_mul_sum];simp only [mul_sum,prod_mul_distrib];congr! 2;/-> x✝¹ : Perm ι;  a✝¹ : x✝¹ ∈ GP l;  x✝ : Perm ι;  a✝ : x✝ ∈ GP l  ⊢ sgn x✝¹ * sgn x✝ * (w (x i) * ((u (x✝¹ i)) (x i) * (u (x✝ i)) (x i)) * ((∏ x_1 ∈ univ.erase i, (p (x✝¹ x_1)) (x x_1)) * ∏ x_1 ∈ univ.erase i, (p (x✝ x_1)) (x x_1))) = w (x i) * (sgn x✝¹ * ((u (x✝¹ i)) (x i) * ∏ k ∈ univ.erase i, (p (x✝¹ k)) (x k)) * (sgn x✝ * ((u (x✝ i)) (x i) * ∏ k ∈ univ.erase i, (p (x✝ k)) (x k)))) -/ ring
  --> s : Perm ι;  S : s ∈ GP l
  --> ⊢ ∑ i_1 ∈ GP l, sgn s * sgn i_1 * ((∫ (x : Space), w x * ((u (s i)) x * (u (i_1 i)) x)) * ∏ k ∈ univ.erase i, ∫ (y : Space), (p (s k)) y * (p (i_1 k)) y) = …
  rw [sum_eq_single_of_mem s S fun t T n=>by rw [dlt o S T,if_neg fun h=>n (pe1 i (by simpa using h))];simp,dlt o S S];/-> ⊢ sgn s * sgn s * ((∫ (x : Space), w x * ((u (s i)) x * (u (s i)) x)) * if ∀ k ∈ univ.erase i, s k = s k then 1 else 0) = … -/ simp [sgn2]
def WI (w:Space→ℝ) (a b c d:SS) := ∫y,a y*b y*∫z,w (y-z)*(c z*d z)
lemma SC2 {i j} (n:i≠j) {w:Space→ℝ} (W:Bc w) : HI (fun x=>w (x i-x j)*Sl l p x^2) (∑s∈GP l,(WI w (p (s i)) (p (s i)) (p (s j)) (p (s j))-if l i=l j then WI w (p (s i)) (p (s j)) (p (s j)) (p (s i)) else 0)) := by
  refine (HI.sum (GP l) fun s _=>HI.sum (GP l) fun t _=>(hp2 (fun k=>imul (p (s k)) (p (t k))) n.symm W).mul (sgn s*sgn t)).eq (fun x=>?_) (sum_congr rfl fun s S=>?_)
  --> x : ι → Space
  --> ⊢ ∑ i_1 ∈ GP l, ∑ i_2 ∈ GP l, sgn i_1 * sgn i_2 * (w (x i - x j) * ∏ k, (p (i_1 k)) (x k) * (p (i_2 k)) (x k)) = w (x i - x j) * Sl l p x ^ 2
  · rw [Sl,sq,sum_mul_sum];simp only [mul_sum,prod_mul_distrib];congr! 2;/-> x✝¹ : Perm ι;  a✝¹ : x✝¹ ∈ GP l;  x✝ : Perm ι;  a✝ : x✝ ∈ GP l  ⊢ sgn x✝¹ * sgn x✝ * (w (x i - x j) * ((∏ x_1, (p (x✝¹ x_1)) (x x_1)) * ∏ x_1, (p (x✝ x_1)) (x x_1))) = w (x i - x j) * ((sgn x✝¹ * ∏ i, (p (x✝¹ i)) (x i)) * (sgn x✝ * ∏ i, (p (x✝ i)) (x i))) -/ ring
  --> s : Perm ι;  S : s ∈ GP l
  --> ⊢ ∑ i_1 ∈ GP l, sgn s * sgn i_1 * ((∫ (y : Space), (p (s i)) y * (p (i_1 i)) y * ∫ (z : Space), w (y - z) * ((p (s j)) z * (p (i_1 j)) z)) * ∏ k ∈ (univ.erase j).erase i, ∫ (y : Space), (p (s k)) y * (p (i_1 k)) y) = … - …
  trans ∑t∈GP l,((if t=s then WI w (p (s i)) (p (s i)) (p (s j)) (p (s j)) else 0)-if t=s*Equiv.swap i j then WI w (p (s i)) (p (s j)) (p (s j)) (p (s i)) else 0)
  swap;/-> ⊢ ∑ t ∈ GP l, ((if t = s then … else 0) - if t = s * Equiv.swap i j then … else 0) = WI w (p (s i)) (p (s i)) (p (s j)) (p (s j)) - if l i = l j then WI w (p (s i)) (p (s j)) (p (s j)) (p (s i)) else 0 -/ simp [S,GPs l S]
  --> ⊢ … = ∑ t ∈ GP l, ((if t = s then … else 0) - if t = s * Equiv.swap i j then … else 0)
  refine sum_congr rfl fun t T=>?_;rw [dlt o S T]
  --> t : Perm ι;  T : t ∈ GP l
  --> ⊢ sgn s * sgn t * ((∫ (y : Space), (p (s i)) y * (p (t i)) y * ∫ (z : Space), w (y - z) * ((p (s j)) z * (p (t j)) z)) * if ∀ k ∈ (univ.erase j).erase i, s k = t k then 1 else 0) = … - …
  by_cases a:t=s;/-> a : t = s -/ simp [a,n,sgn2,WI]
  --> a : ¬t = s
  by_cases b:t=s*Equiv.swap i j
  --> b : t = s * Equiv.swap i j
  · rw [if_pos (by simp +contextual [b,swap_apply_def]),if_neg a];/-> ⊢ sgn s * sgn t * (… * 1) = 0 - … -/ simp [b,sgns s n,sgn2,WI]
  --> b : ¬t = s * Equiv.swap i j
  rw [if_neg fun h=>(pe2 i j (by simpa using h)).elim a b];/-> ⊢ sgn s * sgn t * (… * 0) = … -/ simp [a,b]
end Z
end

noncomputable section
namespace Z
open MeasureTheory Real Finset Numerics
set_option maxHeartbeats 1000000
abbrev XX := Fin 22→Space
def NA:Space := !₂[0.004,0,2.831]
def NB:Space := !₂[-0.004,0,-2.763]
def YY (x:XX) (n:ℕ) := if h:n<22 then x ⟨n,h⟩ else if n=22 then NA else NB
def rr (x:XX) (i j) := ‖YY x j-YY x i‖
def typ (i:ℕ):ℕ := if i<16 then 0 else if i<22 then 1 else 2
def chg (i:ℕ):ℝ := if i<16 then -1 else if i<22 then 1 else 5
lemma YYf (x) (i:Fin 22) : YY x i=x i := dif_pos i.2
lemma NAB : ‖NA-NB‖=DD := by rw [←sqrt_sq (norm_nonneg _),nsq,DD];congr 1;simp [NA,NB];norm_num
lemma allowed (f) : particles.Allowed f↔∀i j:Fin 22,i≠j→lab i=lab j→∀x,f (x∘Equiv.swap i j)= -f x := by
  simp only [particles,moving,List.not_mem_nil,if_false]
  refine forall₂_congr fun i j=>imp_congr_right fun _=>imp_congr_left ?_
  clear * -;revert i j;decide
lemma pote (x) : particles.potential x=∑i:Fin 22,(∑j∈Iio i,chg i*chg j/‖x i-x j‖+(chg i*5/‖x i-NA‖+chg i*5/‖x i-NB‖))+25/DD := by
  obtain ⟨m,l,e⟩:∃m l,particles=moving 22 m (fun i=>chg i) l [] [(5,NA),(5,NB)] := ⟨_,_,by
    --> ⊢ particles = moving 22 ?m.110 (fun i => chg ↑i) ?m.113 [] [(5, NA), (5, NB)]
    show moving _ _ _ _ _ _=_;/-> ⊢ moving 22 ![1, 1, 1, 1, 1, 1, 1, 1, 1, 1, 1, 1, 1, 1, 1, 1, 1836.15267, 1836.15267, 1836.15267, 1836.15267, 1836.15267, 1836.15267] ![-1, -1, -1, -1, -1, -1, -1, -1, -1, -1, -1, -1, -1, -1, -1, -1, 1, 1, 1, 1, 1, 1] ![0, 0, 0, 0, 0, 0, 0, 0, 1, 1, 1, 1, 1, 1, 1, 1, 2, 2, 2, 3, 3, 3] [] nuclei = … -/ exact congrArg (moving 22 _ · _ [] nuclei) (by ext i;/-> i : Fin (Nat.succ 21)  ⊢ ![-1, -1, -1, -1, -1, -1, -1, -1, -1, -1, -1, -1, -1, -1, -1, -1, 1, 1, 1, 1, 1, 1] i = chg ↑i -/ fin_cases i <;> rfl)⟩
  rw [e];simp [moving,nuclearRepulsion,NAB];/-> ⊢ 5 * 5 / DD = 25 / DD -/ norm_num
lemma kine (f x) : kinetic particles.mass f x=∑i:Fin 22,(if i.1<16 then 1/2 else 1/(2*1836.15267))*Tk f i x := by
  refine sum_congr rfl fun i _=>?_
  --> i : Fin 22;  x✝ : i ∈ univ
  --> ⊢ ∑ k, (fderiv ℝ f x) (Pi.single i (EuclideanSpace.single k 1)) ^ 2 / (2 * particles.mass i) = …
  have:particles.mass i=if i.1<16 then 1 else 1836.15267 := by fin_cases i <;> rfl
  rw [←sum_div,this];unfold Tk ee;/-> ⊢ (∑ i_1, (fderiv ℝ f x) (Pi.single i (EuclideanSpace.single i_1 1)) ^ 2) / (2 * if ↑i < 16 then 1 else 1836.15267) = … * ∑ d, (fderiv ℝ f x) (Pi.single i (EuclideanSpace.single d 1)) ^ 2 -/ split_ifs <;> ring
lemma pot2 (x) : particles.potential x=∑i∈range 24,∑j∈range i,chg i*chg j/rr x i j := by
  rw [pote,sum_range_succ,sum_range_succ,sum_range_succ _ 22,sum_range (n:=22),sum_range (n:=22),sum_range (n:=22)]
  --> ⊢ ∑ i, (∑ j < i, chg ↑i * chg ↑j / ‖x i - x j‖ + (chg ↑i * 5 / ‖x i - NA‖ + chg ↑i * 5 / ‖x i - NB‖)) + 25 / DD = ∑ i, ∑ j ∈ range ↑i, chg ↑i * chg j / rr x (↑i) j + ∑ i, chg 22 * chg ↑i / rr x 22 ↑i + (∑ i, chg 23 * chg ↑i / rr x 23 ↑i + chg 23 * chg 22 / rr x 23 22)
  simp only [sum_add_distrib,add_assoc];congr 1
  --> ⊢ ∑ x_1, ∑ j < x_1, chg ↑x_1 * chg ↑j / ‖x x_1 - x j‖ = ∑ i, ∑ j ∈ range ↑i, chg ↑i * chg j / rr x (↑i) j
  · congr 1;ext i;rw [←Nat.Iio_eq_range,←Fin.map_valEmbedding_Iio,sum_map];/-> i : Fin 22  ⊢ ∑ j < i, chg ↑i * chg ↑j / ‖x i - x j‖ = ∑ x_1 < i, chg ↑i * chg (Fin.valEmbedding x_1) / rr x (↑i) (Fin.valEmbedding x_1) -/ simp [rr,YYf,norm_sub_rev]
  --> ⊢ ∑ x_1, chg ↑x_1 * 5 / ‖x x_1 - NA‖ + (∑ x_1, chg ↑x_1 * 5 / ‖x x_1 - NB‖ + 25 / DD) = ∑ i, chg 22 * chg ↑i / rr x 22 ↑i + …
  simp only [rr,YYf];/-> ⊢ … = ∑ x_1, chg 22 * chg ↑x_1 / ‖x x_1 - YY x 22‖ + (∑ x_1, chg 23 * chg ↑x_1 / ‖x x_1 - YY x 23‖ + chg 23 * chg 22 / ‖YY x 22 - YY x 23‖) -/ norm_num [YY,NAB,show chg 22=5 from rfl,show chg 23=5 from rfl,mul_comm]
lemma aen (i:Fin 22) (j:ℕ) (n:j≠i) : ∀ᵐx:XX,x i≠YY x j := by
  unfold YY;by_cases h:j<22 <;> simp only [h,dite_true,dite_false];swap;/-> h : ¬j < 22  ⊢ ∀ᵐ (x : XX), x i ≠ if j = 22 then NA else NB -/ exact Measure.ae_eval_ne (fun _=>volume) i _
  --> h : j < 22  ⊢ ∀ᵐ (x : XX), x i ≠ x ⟨j, ⋯⟩
  have:=Measure.addHaar_submodule (volume:Measure XX) (LinearMap.eqLocus (LinearMap.proj i:XX→ₗ[ℝ]Space) (LinearMap.proj (⟨j,h⟩:Fin 22))) fun e=>by
    --> e : (LinearMap.proj i).eqLocus (LinearMap.proj ⟨j, h⟩) = ⊤  ⊢ False
    have:=Submodule.eq_top_iff'.1 e (Pi.single i (ee 0));/-> this : Pi.single i (ee 0) ∈ (LinearMap.proj i).eqLocus (LinearMap.proj ⟨j, h⟩) -/ simp [Pi.single_apply,Fin.ext_iff,n,ee] at this
  --> this : volume ↑((LinearMap.proj i).eqLocus (LinearMap.proj ⟨j, h⟩)) = 0
  exact measure_eq_zero_iff_ae_notMem.1 this
lemma hard {f:XX→ℝ} (h:Sm f) (i:Fin 22) (j:ℕ) (n:j≠i) : Ps fun x=>4*Tk f i x-f x^2/‖x i-YY x j‖^2 :=
  hardy h i (by unfold YY;split_ifs <;> fun_prop) (by simp [YY,Function.update_apply,Fin.ext_iff,n]) (aen i j n)
lemma gprd {a b:ℝ} (h:0<a+b) (A B x:Space) : exp (-a*‖x-A‖^2)*exp (-b*‖x-B‖^2)=exp (-(a*b/(a+b))*‖A-B‖^2)*exp (-(a+b)*‖x-(a+b)⁻¹•(a•A+b•B)‖^2) := by
  simp only [←exp_add,nsq];congr 1;simp;field_simp;ring
lemma gov {a b:ℝ} (h:0<a+b) (A B:Space) : HI (fun x=>exp (-a*‖x-A‖^2)*exp (-b*‖x-B‖^2)) (ov a b (‖A-B‖^2)) := by
  have e (P:Space) : ∫x,exp (-(a+b)*‖x-P‖^2)=nn (a+b) := by simpa [pol,RR,Rz,R0z] using int3 h P 0 0 0 0 0 0
  exact (HI.mul ⟨.of_integral_ne_zero (by rw [e];exact (nnp h).ne'),e _⟩ _).eq (fun x=>(gprd h A B x).symm) (by rw [ov];/-> ⊢ rexp (-(a * b / (a + b)) * ‖A - B‖ ^ 2) * nn (a + b) = nn (a + b) * rexp (-(a * b / (a + b)) * ‖A - B‖ ^ 2) -/ ring_nf)
lemma tri (n) (F:ℕ→ℕ→ℝ) (h:∀i j,F i j=F j i) : ∑i∈range n,∑j∈range n,F i j=2*∑i∈range n,∑j∈range i,F i j+∑i∈range n,F i i := by
  induction n with | zero=>simp | succ n k=>simp only [sum_range_succ,sum_add_distrib,k,h _ n];ring
def dens (f:XX→ℝ) (x) := kinetic particles.mass f x+particles.potential x*f x^2
variable [HF]
lemma ons (x) : 0≤2*∑i∈range 24,∑j∈range i,KK (typ i) (typ j) (rr x i j^2)+∑i∈range 24,KK (typ i) (typ i) 0 := by
  let F (i k y):=∑a∈range 16,Ff (typ i) a k*exp (-af a*‖y-YY x i‖^2)
  have H (i j) : HI (fun y=>∑k∈range 48,F i k y*F j k y) (KK (typ i) (typ j) (rr x i j^2)) := by
    refine (HI.sum (range 16) fun a A=>HI.sum (range 16) fun b B=>(gov (add_pos (fPos.1 a (mem_range.1 A)) (fPos.1 b (mem_range.1 B))) (YY x i) (YY x j)).mul (∑k∈range 48,Ff (typ i) a k*Ff (typ j) b k)).eq (fun y=>?_) ?_
    --> y : Space
    --> ⊢ ∑ i_1 ∈ range 16, ∑ i_2 ∈ range 16, (∑ k ∈ range 48, Ff (typ i) i_1 k * Ff (typ j) i_2 k) * (rexp (-af i_1 * ‖y - YY x i‖ ^ 2) * rexp (-af i_2 * ‖y - YY x j‖ ^ 2)) = ∑ k ∈ range 48, F i k y * F j k y
    · symm;simp only [F,sum_mul_sum];rw [sum_comm];refine sc fun a _=>?_;rw [sum_comm];refine sc fun b _=>?_;rw [sum_mul];/-> a : ℕ;  x✝¹ : a < 16;  b : ℕ;  x✝ : b < 16  ⊢ ∑ x_1 ∈ range 48, Ff (typ i) a x_1 * rexp (-af a * ‖y - YY x i‖ ^ 2) * (Ff (typ j) b x_1 * rexp (-af b * ‖y - YY x j‖ ^ 2)) = ∑ i_1 ∈ range 48, Ff (typ i) a i_1 * Ff (typ j) b i_1 * (rexp (-af a * ‖y - YY x i‖ ^ 2) * rexp (-af b * ‖y - YY x j‖ ^ 2)) -/ exact sc fun _ _=>by ring
    --> ⊢ ∑ i_1 ∈ range 16, ∑ i_2 ∈ range 16, (∑ k ∈ range 48, Ff (typ i) i_1 k * Ff (typ j) i_2 k) * ov (af i_1) (af i_2) (‖YY x i - YY x j‖ ^ 2) = KK (typ i) (typ j) (rr x i j ^ 2)
    refine sc fun a _=>sc fun b _=>?_;rw [Kc,Ka,ov,rr,norm_sub_rev];/-> a : ℕ;  x✝¹ : a < 16;  b : ℕ;  x✝ : b < 16  ⊢ (∑ k ∈ range 48, Ff (typ i) a k * Ff (typ j) b k) * (nn (af a + af b) * rexp (-(af a * af b / (af a + af b)) * ‖YY x j - YY x i‖ ^ 2)) = (∑ k ∈ range 48, Ff (typ i) a k * Ff (typ j) b k) * nn (af a + af b) * rexp (-(af a * af b / (af a + af b)) * ‖YY x j - YY x i‖ ^ 2) -/ ring_nf
  have:=le_of_le_of_eq (integral_nonneg fun y=>by
    --> y : Space  ⊢ 0 y ≤ ∑ i ∈ range 24, ∑ i_1 ∈ range 24, ∑ k ∈ range 48, F i k y * F i_1 k y
    dsimp only;rw [sum_congr rfl fun _ _=>sum_comm,sum_comm];simp only [←sum_mul_sum];exact sum_nonneg fun _ _=>mul_self_nonneg _) (HI.sum (range 24) fun i _=>HI.sum (range 24) fun j _=>H i j).2
  --> this : 0 ≤ ∑ i ∈ range 24, ∑ i_1 ∈ range 24, KK (typ i) (typ i_1) (rr x i i_1 ^ 2)
  rw [tri _ _ fun i j=>by rw [←(H i j).2,←(H j i).2];simp only [mul_comm]] at this
  --> this : 0 ≤ 2 * ∑ i ∈ range 24, ∑ j ∈ range i, KK (typ i) (typ j) (rr x i j ^ 2) + ∑ i ∈ range 24, KK (typ i) (typ i) (rr x i i ^ 2)
  simpa [rr] using this
def rem (s t:ℕ) (q:ℝ) := if s=0 then cc 0 else if s=1 then (if t=0 then cc 2-VV 1 q/6-ep 0*(1/q) else cc 1) else if t=0 then cc 3-VV 0 q-ep 1*(1/q) else if t=1 then cc 4+rho q/6 else 25/DD-KK 2 2 (DD^2)
lemma potl : ∀ᵐx:XX,∑i∈range 24,∑j∈range i,rem (typ i) (typ j) (rr x i j^2)-(∑i∈range 24,KK (typ i) (typ i) 0)/2≤particles.potential x := by
  filter_upwards [ae_all_iff.2 fun i=>ae_all_iff.2 fun j=>ae_all_iff.2 (aen i j)] with x n
  --> x : XX;  n : ∀ (i : Fin 22) (i_1 : ℕ), i_1 ≠ ↑i → x i ≠ YY x i_1
  have:∑i∈range 24,∑j∈range i,(KK (typ i) (typ j) (rr x i j^2)+rem (typ i) (typ j) (rr x i j^2))≤particles.potential x := by
    rw [pot2];refine sl fun i I=>sl fun j J=>?_
    --> i : ℕ;  I : i < 24;  j : ℕ;  J : j < i
    --> ⊢ KK (typ i) (typ j) (rr x i j ^ 2) + rem (typ i) (typ j) (rr x i j ^ 2) ≤ chg i * chg j / rr x i j
    by_cases h:j<22;swap
    --> h : ¬j < 22
    · obtain rfl:i=23:=by omega
      --> ⊢ KK (typ 23) (typ j) (rr x 23 j ^ 2) + rem (typ 23) (typ j) (rr x 23 j ^ 2) ≤ chg 23 * chg j / rr x 23 j
      obtain rfl:j=22:=by omega
      --> ⊢ KK (typ 23) (typ 22) (rr x 23 22 ^ 2) + rem (typ 23) (typ 22) (rr x 23 22 ^ 2) ≤ chg 23 * chg 22 / rr x 23 22
      norm_num [typ,rem,chg,rr,YY,NAB]
    --> h : j < 22
    have p:0<rr x i j := by rw [rr,YYf x ⟨j,h⟩];/-> ⊢ 0 < ‖x ⟨j, h⟩ - YY x i‖ -/ exact norm_sub_pos_iff.2 (n _ _ J.ne')
    obtain ⟨a,b,c,d,e,-⟩:=pW p
    --> a : KK 0 0 (rr x i j ^ 2) + cc 0 ≤ 1 / rr x i j;  b : KK 1 1 (rr x i j ^ 2) + cc 1 ≤ 1 / rr x i j
    --> c : KK 1 0 (rr x i j ^ 2) + cc 2 - VV 1 (rr x i j ^ 2) / 6 - ep 0 * (1 / rr x i j ^ 2) ≤ -(1 / rr x i j)
    --> d : KK 2 0 (rr x i j ^ 2) + cc 3 - VV 0 (rr x i j ^ 2) - ep 1 * (1 / rr x i j ^ 2) ≤ -5 * (1 / rr x i j)
    --> e : KK 2 1 (rr x i j ^ 2) + cc 4 + rho (rr x i j ^ 2) / 6 ≤ 5 * (1 / rr x i j)
    rw [div_eq_mul_one_div];unfold typ chg;/-> ⊢ KK (if i < 16 then 0 else if i < 22 then 1 else 2) (if j < 16 then 0 else if j < 22 then 1 else 2) (rr x i j ^ 2) + rem (if i < 16 then 0 else if i < 22 then 1 else 2) (if j < 16 then 0 else if j < 22 then 1 else 2) (rr x i j ^ 2) ≤ ((if i < 16 then -1 else if i < 22 then 1 else 5) * if j < 16 then -1 else if j < 22 then 1 else 5) * (1 / rr x i j) -/ split_ifs <;> first | omega | (simp only [rem,reduceIte,Nat.reduceEqDiff,one_ne_zero];linarith)
  simp only [sum_add_distrib] at this;/-> this : ∑ x_1 ∈ range 24, ∑ x_2 ∈ range x_1, KK (typ x_1) (typ x_2) (rr x x_1 x_2 ^ 2) + ∑ x_1 ∈ range 24, ∑ x_2 ∈ range x_1, rem (typ x_1) (typ x_2) (rr x x_1 x_2 ^ 2) ≤ particles.potential x -/ linarith [ons x]
set_option maxRecDepth 20000 in
set_option pp.deepTerms true in
set_option pp.maxSteps 1000000 in
lemma lowp {f:XX→ℝ} (h:Sm f) (A:particles.Allowed f) : ∃F,Ps F∧∀ᵐx,F x+(CC+Es-16*jb 6)*f x^2≤dens f x := by
  have P (s) (S:s∈range 2) (j) (J:j∈filter (fun j:Fin 22=>16≤j.1) univ):=pau3 h (fun i=>lab i=s) (fun i j n a b=>(allowed f).1 A i j n (a.trans b.symm)) j (by simp at S J;unfold lab;split_ifs <;> omega) (fun c=>allR NA NB c (by rw [norm_sub_rev,NAB])) (by fun_prop) (by unfold rho;/-> s : ℕ;  S : s ∈ range 2;  j : Fin 22;  J : j ∈ {j | 16 ≤ ↑j}  ⊢ Continuous fun c => (∑ i ∈ range 18, rc i * rexp (-ra i * ‖c - NA‖ ^ 2) + ∑ i ∈ range 18, rc i * rexp (-ra i * ‖c - NB‖ ^ 2) - Es) / 2 -/ fun_prop)
  --> P : ∀ s ∈ range 2, ∀ j ∈ {j | 16 ≤ ↑j}, Ps fun x => ∑ i with lab ↑i = s, (jk 6 / 1 / 2 * Tk f i x + (jb 6 - VV 0 (‖x i - NA‖ ^ 2 / 1) - VV 0 (‖x i - NB‖ ^ 2 / 1) - VV 1 (‖x i - x j‖ ^ 2 / 1)) * f x ^ 2) + (rho (‖x j - NA‖ ^ 2) + rho (‖x j - NB‖ ^ 2) - Es) / 2 * f x ^ 2
  have H (j) (J:j∈range 8) (i) (I:i∈filter (fun j:Fin 22=>j.1<16) univ):=(hard h i (16+j) (by simp at I;omega)).mul (c:=ep (if j<6 then 0 else 1)) (by obtain ⟨a,b⟩:=fPos.2.2.2.2;/-> j : ℕ;  J : j ∈ range 8;  i : Fin 22;  I : i ∈ {j | ↑j < 16};  a : 1e-9 ≤ ep 0;  b : 1e-9 ≤ ep 1  ⊢ 0 ≤ ep (if j < 6 then 0 else 1) -/ split_ifs <;> linarith)
  --> H : ∀ j ∈ range 8, ∀ i ∈ {j | ↑j < 16}, Ps fun x => ep (if j < 6 then 0 else 1) * (4 * Tk f i x - f x ^ 2 / ‖x i - YY x (16 + j)‖ ^ 2)
  refine ⟨_,((Ps.sum _ fun s S=>Ps.sum _ (P s S)).mul (c:=1/6) (by norm_num)).add (Ps.sum _ fun s S=>Ps.sum _ (H s S)),?_⟩
  clear P H;filter_upwards [potl] with x p
  --> x : XX
  --> p : ∑ i ∈ range 24, ∑ j ∈ range i, rem (typ i) (typ j) (rr x i j ^ 2) - (∑ i ∈ range 24, KK (typ i) (typ i) 0) / 2 ≤ particles.potential x
  --> ⊢ (long)
  have p:=mul_le_mul_of_nonneg_right p (sq_nonneg (f x))
  --> p : (… - …) * f x ^ 2 ≤ particles.potential x * f x ^ 2  ⊢ (long)
  have k:∑i:Fin 22,(if i.1<16 then (jk 6+8*(6*ep 0+2*ep 1))/2 else 0)*Tk f i x≤kinetic particles.mass f x := by
    rw [kine];/-> ⊢ … ≤ ∑ i, (if ↑i < 16 then 1 / 2 else 1 / (2 * 1836.15267)) * Tk f i x -/ refine sum_le_sum fun i _=>mul_le_mul_of_nonneg_right (by split_ifs;linarith [fLow.1];norm_num) (by unfold Tk;/-> i : Fin 22;  x✝ : i ∈ univ  ⊢ 0 ≤ ∑ d, (fderiv ℝ f x) (Pi.single i (ee d)) ^ 2 -/ positivity)
  refine le_trans (le_of_eq ?_) (add_le_add k p)
  obtain ⟨t,e⟩:∃t:ℕ→ℝ,∀i,Tk f i x=t i:=⟨fun n=>if h:n<22 then Tk f ⟨n,h⟩ x else 0,by simp⟩
  simp only [e,←YYf x,sum_filter,Fin.sum_univ_succ,Fin.sum_univ_zero,Fin.val_succ,Fin.val_zero,Nat.reduceAdd]
  simp [sum_range_succ,lab,typ,rem,rr,CC,show YY x 22=NA from rfl,show YY x 23=NB from rfl];rw [←sub_eq_zero];ring_nf
lemma lower {f} (h:particles.IsState f) : min 0 (CC+Es-16*jb 6)≤particles.energy f := by
  have s:Sm f:=⟨h.1,h.2.1⟩
  change _≤∫x,dens f x
  --> ⊢ min 0 (CC + Es - 16 * jb 6) ≤ ∫ (x : Fin 22 → Space), dens f x
  by_cases I:Integrable (dens f);swap;/-> I : ¬Integrable (dens f) volume -/ simp [integral_undef I]
  --> I : Integrable (dens f) volume
  obtain ⟨F,p,l⟩:=lowp s h.2.2.1
  --> F : XX → ℝ;  p : Ps F;  l : ∀ᵐ (x : XX), F x + (CC + Es - 16 * jb 6) * f x ^ 2 ≤ dens f x
  have H:=HI.add ⟨p.1,rfl⟩ (HI.mul (F:=fun x=>f x^2) ⟨s.i,h.2.2.2⟩ (CC+Es-16*jb 6))
  --> H : HI (fun x => F x + (CC + Es - 16 * jb 6) * f x ^ 2) ((∫ (x : XX), F x) + (CC + Es - 16 * jb 6) * 1)
  exact min_le_of_right_le (by linarith [integral_mono_ae H.1 I l,H.2,p.2])
end Z
end

noncomputable section
namespace Z
open MeasureTheory Real Finset Numerics
set_option maxHeartbeats 1000000
def cb (i:ℕ):Space := WithLp.toLp 2 fun d=>bc i d
def gb (i) := prim (ba i) (1/(2*ba i)) (cb i) 0
def Pb (i j) := (ba i+ba j)⁻¹•(ba i•cb i+ba j•cb j)
lemma Pbe (i j d) : Pb i j d=pp i j d := by simp [Pb,pp,cb];/-> ⊢ (ba i + ba j)⁻¹ * (ba i * bc i ↑d) + (ba i + ba j)⁻¹ * (ba j * bc j ↑d) = (ba i * bc i ↑d + ba j * bc j ↑d) / (ba i + ba j) -/ ring
def uu (k) (x:Space) := UU k (‖x‖^2)
def gs (n a) := lc 60 (GS n a) gb
def orb (a) := lc 60 (Cf a) gb
lemma bil {w:Space→ℝ} {M:ℕ→ℕ→ℝ} (h:∀i<60,∀j<60,HI (fun x=>w x*(gb i x*gb j x)) (M i j)) (a b) : ∫x,w x*(orb a x*orb b x)=∑i∈range 60,∑j∈range 60,Cf a i*Cf b j*M i j := by
  refine ((HI.sum _ fun i I=>HI.sum _ fun j J=>(h i (mem_range.1 I) j (mem_range.1 J)).mul (Cf a i*Cf b j)).eq (fun x=>?_) rfl).2
  --> x : Space
  --> ⊢ ∑ i ∈ range 60, ∑ i_1 ∈ range 60, Cf a i * Cf b i_1 * (w x * ((gb i) x * (gb i_1) x)) = w x * ((orb a) x * (orb b) x)
  simp only [orb,lc,ssum];rw [sum_mul_sum];simp only [mul_sum];/-> ⊢ … = ∑ x_1 ∈ range 60, ∑ i ∈ range 60, w x * ((Cf a x_1 • gb x_1) x * (Cf b i • gb i) x) -/ exact sc fun _ _=>sc fun _ _=>by simp;/-> x✝² : x✝³ < 60;  x✝ : x✝¹ < 60  ⊢ Cf a x✝³ * Cf b x✝¹ * (w x * ((gb x✝³) x * (gb x✝¹) x)) = w x * (Cf a x✝³ * (gb x✝³) x * (Cf b x✝¹ * (gb x✝¹) x)) -/ ring
variable [HF]
section
variable {i j l m:ℕ} (I:i<60) (J:j<60) (L:l<60) (M:m<60) {k:ℕ} (K:k<2)
include I J
lemma gbp (x) : gb i x*gb j x=pk i j*exp (-(ba i+ba j)*‖x-Pb i j‖^2) := by
  simp only [gb,prima (fUp.1 i I),prima (fUp.1 j J),pol,Pi.zero_apply,Hez,prod_const_one,one_mul]
  --> ⊢ rexp (-ba i * ‖x - cb i‖ ^ 2) * rexp (-ba j * ‖x - cb j‖ ^ 2) = …
  rw [gprd (add_pos (fUp.1 i I) (fUp.1 j J))];congr 1;/-> ⊢ rexp (-(ba i * ba j / (ba i + ba j)) * ‖cb i - cb j‖ ^ 2) = pk i j -/ simp [pk,bd,nsq,cb,sum_range_succ]
lemma gbo : ip (gb i) (gb j)=So i j := by
  simp only [ipa,gb,prima (fUp.1 i I),prima (fUp.1 j J),pol,Pi.zero_apply,Hez,prod_const_one,one_mul]
  --> ⊢ ∫ (x : Space), rexp (-ba i * ‖x - cb i‖ ^ 2) * rexp (-ba j * ‖x - cb j‖ ^ 2) = So i j
  rw [(gov (add_pos (fUp.1 i I) (fUp.1 j J)) _ _).2];/-> ⊢ ov (ba i) (ba j) (‖cb i - cb j‖ ^ 2) = So i j -/ simp [So,bd,nsq,cb,sum_range_succ]
lemma gbt : ip (gb i) (TT (gb j))=To i j/2 := by
  have a:=fUp.1 i I;have b:=fUp.1 j J
  --> a : 0 < ba i;  b : 0 < ba j
  have e (s n) : ip (gb i) (prim (ba j) s (cb j) n)=pk i j*∫x,pol 0 0 0 x*pol s (cb j) n x*exp (-(ba i+ba j)*‖x-Pb i j‖^2) := by
    rw [ipa,←integral_const_mul];congr 1;ext x;rw [mul_left_comm,←gbp I J];simp [gb,prima b,pol];/-> x : Space  ⊢ (prim (ba i) ((ba i)⁻¹ * 2⁻¹) (cb i) 0) x * ((∏ x_1, He s ((cb j).ofLp x_1) (n x_1) (x.ofLp x_1)) * rexp (-(ba j * ‖x - cb j‖ ^ 2))) = (∏ x_1, He s ((cb j).ofLp x_1) (n x_1) (x.ofLp x_1)) * ((prim (ba i) ((ba i)⁻¹ * 2⁻¹) (cb i) 0) x * rexp (-(ba j * ‖x - cb j‖ ^ 2))) -/ ring
  rw [TTa,map_smul,map_sum];conv_lhs=>enter [2,2,d,2];rw [gb,DDq b]
  --> ⊢ (-1 / 2) • ∑ d, (ip (gb i)) ((4 * ba j ^ 2) • prim (ba j) (1 / (2 * ba j)) (cb j) (Function.update 0 d (0 d + 2))) = To i j / 2
  simp only [map_smul,e,int3 (add_pos a b)]
  --> ⊢ (-1 / 2) • ∑ x, (4 * ba j ^ 2) • (pk i j * (nn (ba i + ba j) * ∏ x_1, RR (0 x_1) (Function.update 0 x (0 x + 2) x_1) ((Pb i j).ofLp x_1) (WithLp.ofLp 0 x_1) ((cb j).ofLp x_1) 0 (1 / (2 * ba j)) (1 / (ba i + ba j) / 2))) = To i j / 2
  rw [To,show So i j=pk i j*nn (ba i+ba j) by rw [So,ov,pk];/-> ⊢ nn (ba i + ba j) * rexp (-(ba i * ba j / (ba i + ba j)) * bd i j) = rexp (-(ba i * ba j / (ba i + ba j)) * bd i j) * nn (ba i + ba j) -/ ring_nf]
  --> ⊢ … = pk i j * nn (ba i + ba j) * (ba i * ba j / (ba i + ba j)) * (6 - 4 * (ba i * ba j / (ba i + ba j)) * bd i j) / 2
  simp [Fin.sum_univ_three,Fin.prod_univ_three,RR,Rz,R0s,R0z,Pbe,pp,cb,bd,sum_range_succ];field_simp;ring
include K
lemma gb1 (y) : HI (fun z=>uu k (y-z)*(gb i z*gb j z)) (∑t∈range 31,pw k i j t*exp (-pe k i j t*‖y-Pb i j‖^2)) := by
  refine (HI.sum (range 31) fun t T=>(gov (add_pos_of_pos_of_nonneg (add_pos (fUp.1 i I) (fUp.1 j J)) (fPos.2.1 k K t (mem_range.1 T))) (Pb i j) y).mul (uc k t*pk i j)).eq (fun z=>?_) (sc fun t _=>?_)
  --> z : Space
  --> ⊢ ∑ i_1 ∈ range 31, uc k i_1 * pk i j * (rexp (-(ba i + ba j) * ‖z - Pb i j‖ ^ 2) * rexp (-ua k i_1 * ‖z - y‖ ^ 2)) = …
  · rw [gbp I J,uu,UU,sum_mul,norm_sub_rev y];/-> ⊢ … = ∑ i_1 ∈ range 31, uc k i_1 * rexp (-ua k i_1 * ‖z - y‖ ^ 2) * (pk i j * rexp (-(ba i + ba j) * ‖z - Pb i j‖ ^ 2)) -/ exact sc fun _ _=>by ring
  --> t : ℕ;  x✝ : t < 31  ⊢ uc k t * pk i j * ov (ba i + ba j) (ua k t) (‖Pb i j - y‖ ^ 2) = …
  rw [pw,pe,ov,norm_sub_rev];/-> ⊢ uc k t * pk i j * (nn (ba i + ba j + ua k t) * rexp (-((ba i + ba j) * ua k t / (ba i + ba j + ua k t)) * ‖y - Pb i j‖ ^ 2)) = uc k t * pk i j * nn (ba i + ba j + ua k t) * rexp (-((ba i + ba j) * ua k t / (ba i + ba j + ua k t)) * ‖y - Pb i j‖ ^ 2) -/ ring_nf
include L M
lemma gb2 : HI (fun y=>(∫z,uu k (y-z)*(gb l z*gb m z))*(gb i y*gb j y)) (er k i j l m) := by
  have a:=fUp.1 l L;have b:=fUp.1 m M
  --> a : 0 < ba l;  b : 0 < ba m
  refine ((HI.sum (range 31) fun t T=>(gov (b:=pe k l m t) (add_pos_of_pos_of_nonneg (add_pos (fUp.1 i I) (fUp.1 j J)) (by have:=fPos.2.1 k K t (mem_range.1 T);rw [pe];positivity)) (Pb i j) (Pb l m)).mul (pw k l m t)).mul (pk i j)).eq (fun z=>?_) ?_
  --> z : Space
  --> ⊢ pk i j * ∑ i_1 ∈ range 31, pw k l m i_1 * (rexp (-(ba i + ba j) * ‖z - Pb i j‖ ^ 2) * rexp (-pe k l m i_1 * ‖z - Pb l m‖ ^ 2)) = (∫ (z_1 : Space), uu k (z - z_1) * ((gb l) z_1 * (gb m) z_1)) * ((gb i) z * (gb j) z)
  · rw [(gb1 L M K z).2,gbp I J,sum_mul,mul_sum];/-> ⊢ ∑ i_1 ∈ range 31, pk i j * (pw k l m i_1 * …) = ∑ i_1 ∈ range 31, pw k l m i_1 * rexp (-pe k l m i_1 * ‖z - Pb l m‖ ^ 2) * (pk i j * rexp (-(ba i + ba j) * ‖z - Pb i j‖ ^ 2)) -/ exact sc fun _ _=>by ring
  --> ⊢ pk i j * ∑ i_1 ∈ range 31, pw k l m i_1 * ov (ba i + ba j) (pe k l m i_1) (‖Pb i j - Pb l m‖ ^ 2) = er k i j l m
  rw [er,er0,show ‖Pb i j-Pb l m‖^2=∑d∈range 3,(pp i j d-pp l m d)^2 by simp [nsq,Pbe,sum_range_succ]]
omit K in
lemma ETe : ET (sy i j) (sy l m)=er 0 i j l m := by
  rw [ET,←(gb2 I J L M two_pos).2]
  --> ⊢ er 0 (tr1 (sy i j)) (tr2 (sy i j)) (tr1 (sy l m)) (tr2 (sy l m)) = ∫ (x : Space), (fun y => (∫ (z : Space), uu 0 (y - z) * ((gb l) z * (gb m) z)) * ((gb i) y * (gb j) y)) x
  rcases syl (i:=i) (j:=j) (by omega) (by omega) with ⟨a,b⟩|⟨a,b⟩ <;> rcases syl (i:=l) (j:=m) (by omega) (by omega) with ⟨c,d⟩|⟨c,d⟩ <;> rw [a,b,c,d] <;> refine (gb2 (by assumption) (by assumption) (by assumption) (by assumption) two_pos).2.symm.trans ?_ <;> simp only [mul_comm]
end
lemma WIe {k} (K:k<2) (a b c d) : WI (uu k) (orb a) (orb b) (orb c) (orb d)=∑l∈range 60,Cf c l*∑m∈range 60,Cf d m*∑j∈range 60,Cf b j*∑i∈range 60,Cf a i*er k i j l m := by
  have e (y):=bil (fun l L m M=>⟨(gb1 L M K y).1,rfl⟩) c d
  --> e : ∀ (y : Space), ∫ (x : Space), uu k (y - x) * ((orb c) x * (orb d) x) = ∑ i ∈ range 60, ∑ j ∈ range 60, Cf c i * Cf d j * ∫ (x : Space), (fun x => uu k (y - x) * ((gb i) x * (gb j) x)) x
  simp only [WI,e,mul_comm (orb a _*orb b _)]
  --> ⊢ ∫ (y : Space), (∑ x ∈ range 60, ∑ x_1 ∈ range 60, Cf c x * Cf d x_1 * ∫ (x_2 : Space), uu k (y - x_2) * ((gb x) x_2 * (gb x_1) x_2)) * ((orb a) y * (orb b) y) = …
  rw [bil (M:=fun i j=>∑l∈range 60,∑m∈range 60,Cf c l*Cf d m*er k i j l m) fun i I j J=>(HI.sum _ fun l L=>HI.sum _ fun m M=>(gb2 I J (mem_range.1 L) (mem_range.1 M) K).mul (Cf c l*Cf d m)).eq (fun x=>by simp only [sum_mul,mul_assoc]) rfl]
  --> ⊢ ∑ i ∈ range 60, ∑ j ∈ range 60, Cf a i * Cf b j * ∑ l ∈ range 60, ∑ m ∈ range 60, Cf c l * Cf d m * er k i j l m = …
  simp only [mul_sum];rw [sum_comm,sum_comm_cycle];refine sc fun _ _=>?_;rw [sum_comm_cycle];/-> x✝ : x✝¹ < 60  ⊢ ∑ z ∈ range 60, ∑ x ∈ range 60, ∑ y ∈ range 60, Cf a y * Cf b x * (Cf c x✝¹ * Cf d z * er k y x x✝¹ z) = ∑ x ∈ range 60, ∑ x_1 ∈ range 60, ∑ i ∈ range 60, Cf c x✝¹ * (Cf d x * (Cf b x_1 * (Cf a i * er k i x_1 x✝¹ x))) -/ exact sc fun _ _=>sc fun _ _=>sc fun _ _=>by ring
lemma WI0 (a b c d) : WI (uu 0) (orb a) (orb b) (orb c) (orb d)=W0 a b c d := by
  simp only [WIe two_pos,W0,X2,X1,iz]
  --> ⊢ ∑ l ∈ range 60, Cf c l * ∑ m ∈ range 60, Cf d m * ∑ j ∈ range 60, Cf b j * ∑ i ∈ range 60, Cf a i * er 0 i j l m = ∑ x ∈ range 60, Cf c x * ∑ x_1 ∈ range 60, Cf d x_1 * ∑ x_2 ∈ range 60, Cf b x_2 * ∑ x_3 ∈ range 60, Cf a x_3 * ET (sy x_3 x_2) (sy x x_1)
  iterate 4 refine sc fun _ _=>congrArg₂ HMul.hMul rfl ?_
  --> x✝⁶ : x✝⁷ < 60;  x✝⁴ : x✝⁵ < 60;  x✝² : x✝³ < 60;  x✝ : x✝¹ < 60
  --> ⊢ er 0 x✝¹ x✝³ x✝⁷ x✝⁵ = ET (sy x✝¹ x✝³) (sy x✝⁷ x✝⁵)
  symm;/-> ⊢ ET (sy x✝¹ x✝³) (sy x✝⁷ x✝⁵) = er 0 x✝¹ x✝³ x✝⁷ x✝⁵ -/ apply ETe <;> assumption
lemma WI1 (a b c d) : WI (uu 1) (orb a) (orb b) (orb c) (orb d)=W1 a b c d := by simp only [WIe one_lt_two,W1,iz]
lemma Vne {k} (K:k<2) (a x z) : ∫y,uu k (!₂[x,0,z]-y)*(orb a y*orb a y)=Vn k a x z := by
  rw [bil fun i I j J=>gb1 I J K _];/-> ⊢ ∑ i ∈ range 60, ∑ j ∈ range 60, Cf a i * Cf a j * ∑ t ∈ range 31, pw k i j t * rexp (-pe k i j t * ‖!₂[x, 0, z] - Pb i j‖ ^ 2) = Vn k a x z -/ simp [Vn,nsq,Pbe]
lemma orbt (a) : ∑d,ip (D d (orb a)) (D d (orb a))=∑i∈range 60,∑j∈range 60,Cf a i*Cf a j*To i j := by
  trans 2*ip (orb a) (TT (orb a));rw [TTi];/-> ⊢ ∑ d, (ip ((D d) (orb a))) ((D d) (orb a)) = 2 * ((∑ d, (ip ((D d) (orb a))) ((D d) (orb a))) / 2) -/ ring
  --> ⊢ 2 * (ip (orb a)) (TT (orb a)) = ∑ i ∈ range 60, ∑ j ∈ range 60, Cf a i * Cf a j * To i j
  rw [orb,lcm',lcl];simp only [lcr,mul_sum];/-> ⊢ ∑ x ∈ range 60, ∑ i ∈ range 60, 2 * (Cf a x * (Cf a i * (ip (gb x)) (TT (gb i)))) = … -/ exact sc fun i I=>sc fun j J=>by rw [gbt I J];/-> i : ℕ;  I : i < 60;  j : ℕ;  J : j < 60  ⊢ 2 * (Cf a i * (Cf a j * (To i j / 2))) = Cf a i * Cf a j * To i j -/ ring
lemma gsi (n a b) : ∑i∈range 60,∑j∈range 60,GS n a i*GS n b j*So i j=ip (gs n a) (gs n b) := by
  rw [gs,gs,lcl];simp only [lcr,mul_sum];/-> ⊢ … = ∑ x ∈ range 60, ∑ i ∈ range 60, GS n a x * (GS n b i * (ip (gb x)) (gb i)) -/ exact sc fun i I=>sc fun j J=>by rw [gbo I J];/-> i : ℕ;  I : i < 60;  j : ℕ;  J : j < 60  ⊢ GS n a i * GS n b j * So i j = GS n a i * (GS n b j * So i j) -/ ring
lemma gss (n a) : gs (n+1) a=gs n a-(if n<a∧lab a=lab n then ip (gs n a) (gs n n)/ip (gs n n) (gs n n) else 0)•gs n n := by
  rw [←gsi,←gsi];simp only [gs,lc,smul_sum,←sum_sub_distrib];refine sum_congr rfl fun i _=>?_
  --> i : ℕ;  x✝ : i ∈ range 60
  --> ⊢ GS (n + 1) a i • gb i = GS n a i • gb i - (if n < a ∧ lab a = lab n then (∑ i ∈ range 60, ∑ j ∈ range 60, GS n a i * GS n n j * So i j) / ∑ i ∈ range 60, ∑ j ∈ range 60, GS n n i * GS n n j * So i j else 0) • GS n n i • gb i
  rw [GS,if_neg n.succ_ne_zero];/-> ⊢ (GS (n + 1 - 1) a i - (if n + 1 - 1 < a ∧ lab a = lab (n + 1 - 1) then (∑ i ∈ range 60, ∑ j ∈ range 60, GS (n + 1 - 1) a i * GS (n + 1 - 1) (n + 1 - 1) j * So i j) / ∑ i ∈ range 60, ∑ j ∈ range 60, GS (n + 1 - 1) (n + 1 - 1) i * GS (n + 1 - 1) (n + 1 - 1) j * So i j else 0) * GS (n + 1 - 1) (n + 1 - 1) i) • gb i = … -/ simp only [Nat.add_sub_cancel,sub_smul,mul_smul]
lemma gso (n) (N:n≤22) (a b) (B:b<n) (h:b<a) (e:lab a=lab b) : ip (gs n a) (gs n b)=0 := by
  induction n generalizing a with | zero=>omega | succ n k=>
  --> k : n ≤ 22 → ∀ (a : ℕ), b < n → b < a → lab a = lab b → (ip (gs n a)) (gs n b) = 0;  N : n + 1 ≤ 22
  --> B : b < n + 1  ⊢ (ip (gs (n + 1) a)) (gs (n + 1) b) = 0
  have p:=(fUp.2.1 n N).1;rw [Nr,gsi] at p
  --> p : 0 < (ip (gs n n)) (gs n n)
  rw [gss n b,if_neg (by omega),zero_smul,sub_zero,gss]
  --> ⊢ (ip (gs n a - (if n < a ∧ lab a = lab n then (ip (gs n a)) (gs n n) / (ip (gs n n)) (gs n n) else 0) • gs n n)) (gs n b) = 0
  by_cases z:b=n;subst z;/-> k : b ≤ 22 → ∀ (a : ℕ), b < b → b < a → lab a = lab b → (ip (gs b a)) (gs b b) = 0;  N : b + 1 ≤ 22;  B : b < b + 1;  p : 0 < (ip (gs b b)) (gs b b)  ⊢ (ip (gs b a - (if b < a ∧ lab a = lab b then (ip (gs b a)) (gs b b) / (ip (gs b b)) (gs b b) else 0) • gs b b)) (gs b b) = 0 -/ simp [h,e,p.ne']
  --> z : ¬b = n
  have k:=fun a=>k (by omega) a (by omega)
  --> k : ∀ (a : ℕ), b < a → lab a = lab b → (ip (gs n a)) (gs n b) = 0
  split_ifs with c;simp [k a h e,k n (by omega) (by omega)];/-> c : ¬(n < a ∧ lab a = lab n)  ⊢ (ip (gs n a - 0 • gs n n)) (gs n b) = 0 -/ simp [k a h e]
lemma orbo (a b:Fin 22) (e:lab a=lab b) : ∫x,orb a x*orb b x=if a=b then 1 else 0 := by
  have k (a) : orb a=(√(Nr 22 a))⁻¹•gs 22 a := by simp only [orb,gs,lc,Cf,smul_sum,div_eq_inv_mul,mul_smul]
  rw [←ipa,k,k];simp only [map_smul,LinearMap.smul_apply,smul_eq_mul]
  --> ⊢ (√(Nr 22 ↑b))⁻¹ * ((√(Nr 22 ↑a))⁻¹ * (ip (gs 22 ↑a)) (gs 22 ↑b)) = if a = b then 1 else 0
  rcases lt_trichotomy a b with h|rfl|h
  --> h : a < b
  · rw [ips,gso 22 le_rfl b a a.2 h e.symm];/-> ⊢ (√(Nr 22 ↑b))⁻¹ * ((√(Nr 22 ↑a))⁻¹ * 0) = if a = b then 1 else 0 -/ simp [h.ne]
  --> e : lab ↑a = lab ↑a
  --> ⊢ (√(Nr 22 ↑a))⁻¹ * ((√(Nr 22 ↑a))⁻¹ * (ip (gs 22 ↑a)) (gs 22 ↑a)) = if a = a then 1 else 0
  · have p:=(fUp.2.1 a a.2).2;rw [←gsi,←Nr,if_pos rfl];field_simp;/-> p : 0 < Nr 22 ↑a  ⊢ Nr 22 ↑a = √(Nr 22 ↑a) ^ 2 -/ rw [sq_sqrt p.le]
  --> h : b < a
  simp [gso 22 le_rfl a b b.2 h e,h.ne']
omit [HF] in
@[fun_prop] lemma uuc (k) : Continuous (uu k) := by unfold uu UU;/-> ⊢ Continuous fun x => ∑ i ∈ range 31, uc k i * rexp (-ua k i * ‖x‖ ^ 2) -/ fun_prop
lemma uub {k} (K:k<2) : Bc (uu k) := ⟨uuc k,∑t∈range 31,‖uc k t‖,fun x=>by
  --> ⊢ ‖uu k x‖ ≤ ∑ t ∈ range 31, ‖uc k t‖
  unfold uu UU;refine norm_sum_le_of_le _ fun t T=>?_
  --> t : ℕ;  T : t ∈ range 31  ⊢ ‖uc k t * rexp (-ua k t * ‖x‖ ^ 2)‖ ≤ ‖uc k t‖
  have:=fPos.2.1 k K t (mem_range.1 T);rw [norm_mul];refine mul_le_of_le_one_right (norm_nonneg _) ?_;simp;/-> this : 0 ≤ ua k t  ⊢ 0 ≤ ua k t * ‖x‖ ^ 2 -/ positivity⟩
def Psi := Sl (fun i:Fin 22=>lab i) fun i=>orb i
def w2 (i j:Fin 22) (x:XX) := if i=j then 0 else uu (if kn i=kn j then 0 else 1) (x i-x j)
def WW (x:XX) := ∑i:Fin 22,(5*(uu (kn i) (NA-x i)+uu (kn i) (NB-x i))+1/2*∑j,w2 i j x)+25/DD
@[fun_prop] lemma w2c (i j) : Continuous (w2 i j) := by unfold w2;/-> ⊢ Continuous fun x => if i = j then 0 else uu (if kn ↑i = kn ↑j then 0 else 1) (x i - x j) -/ split_ifs <;> fun_prop
@[fun_prop] lemma WWc : Continuous WW := by unfold WW;fun_prop
def EU := ∑a∈range 22,E1 a+(∑a∈range 22,∑b∈range 22,E2 a b)/2+25/DD
lemma trial {U} (h:EU<U) : Integrable (fun x=>Psi x^2)∧(∀i d,Integrable fun x=>fderiv ℝ Psi x (Pi.single i (ee d))^2)∧Integrable (fun x=>(WW x-U)*Psi x^2)∧(∑i:Fin 22,kco i*∑d,∫x,fderiv ℝ Psi x (Pi.single i (ee d))^2)+∫x,(WW x-U)*Psi x^2<0 := by
  let G:=GP fun i:Fin 22=>lab i
  have b:Bc fun _:Space=>1:=⟨continuous_const,1,by simp⟩
  --> b : Bc fun x => 1
  have S:=@SC1 (Fin 22) _ _ (fun i=>lab i) (fun i=>orb i) orbo
  --> S : ∀ (u : Fin 22 → SS) (i : Fin 22) {w : Space → ℝ}, Bc w → HI (fun x => w (x i) * S1 (fun i => lab ↑i) (fun i => orb ↑i) u i x ^ 2) (∑ s ∈ GP fun i => lab ↑i, ∫ (y : Space), w y * ((u (s i)) y * (u (s i)) y))
  have N:HI (fun x=>Psi x^2) (∑s∈G,1):=(S (fun i=>orb i) 0 b).eq (by simp [S1e,Psi]) (sum_congr rfl fun s _=>by simp [orbo])
  have T (i d) : HI (fun x=>fderiv ℝ Psi x (Pi.single i (ee d))^2) (∑s∈G,ip (D d (orb (s i))) (D d (orb (s i)))):=(S (fun i=>D d (orb i)) i b).eq (by simp [S1d,Psi]) (by simp only [one_mul,ipa,G])
  have K (i) : kn i<2 := by unfold kn;/-> ⊢ (if i < 16 then 1 else 0) < 2 -/ split_ifs <;> omega
  have V (i:Fin 22) (a z) : HI (fun x=>uu (kn i) (!₂[a,0,z]-x i)*Psi x^2) (∑s∈G,Vn (kn i) (s i) a z):=(S (fun i=>orb i) i ((uub (K i)).cp (!₂[a,0,z]-·))).eq (by simp [S1e,Psi]) (by simp only [Vne (K i),G])
  have L (i j) (h:lab i=lab j) : kn i=kn j∧kco i=kco j := by
    have:i<16↔j<16:=by unfold lab at h;/-> h : (if i < 8 then 0 else if i < 16 then 1 else if i < 19 then 2 else 3) = if j < 8 then 0 else if j < 16 then 1 else if j < 19 then 2 else 3 -/ split_ifs at h <;> omega
    simp only [kn,kco,this,and_self]
  have P (i j) : HI (fun x=>w2 i j x*Psi x^2) (∑s∈G,E2 (s i) (s j)) := by
    by_cases n:i=j;/-> n : i = j -/ simp [n,w2,E2,HI]
    --> n : ¬i = j
    refine (SC2 (l:=fun i:Fin 22=>lab i) (p:=fun i=>orb i) orbo n (uub (k:=if kn i=kn j then 0 else 1) (by split_ifs <;> omega))).eq (by simp [w2,n,Psi]) (sum_congr rfl fun s h=>?_)
    --> s : Equiv.Perm (Fin 22);  h : s ∈ G
    --> ⊢ (WI (uu (if kn ↑i = kn ↑j then 0 else 1)) (orb ↑(s i)) (orb ↑(s i)) (orb ↑(s j)) (orb ↑(s j)) - if lab ↑i = lab ↑j then WI (uu (if kn ↑i = kn ↑j then 0 else 1)) (orb ↑(s i)) (orb ↑(s j)) (orb ↑(s j)) (orb ↑(s i)) else 0) = E2 ↑(s i) ↑(s j)
    have e:=(GPm _).1 h
    --> e : ∀ (i : Fin 22), lab ↑(s i) = lab ↑i
    simp only [E2,Fin.val_inj,s.injective.eq_iff,n,if_false,e,(L _ _ (e _)).1]
    --> ⊢ … = (if kn ↑i = kn ↑j then W0 ↑(s i) ↑(s i) ↑(s j) ↑(s j) else W1 ↑(s i) ↑(s i) ↑(s j) ↑(s j)) - if lab ↑i = lab ↑j then W0 ↑(s i) ↑(s j) ↑(s j) ↑(s i) else 0
    by_cases k:kn i=kn j;simp [k,WI0];/-> k : ¬kn ↑i = kn ↑j -/ simp [k,WI1,show lab i≠lab j from fun h=>k (L _ _ h).1]
  have H:=((HI.sum univ fun i _=>(((V i 0.004 2.831).add (V i (-0.004) (-2.763))).mul 5).add ((HI.sum univ fun j _=>P i j).mul (1/2))).add (N.mul (25/DD-U))).eq (G:=fun x=>(WW x-U)*Psi x^2) (fun x=>by simp only [←add_mul,←sum_mul,←mul_assoc,WW,NA,NB,add_sub_assoc]) rfl
  --> H : HI (fun x => (WW x - U) * Psi x ^ 2) (∑ i, (5 * (∑ s ∈ G, Vn (kn ↑i) (↑(s i)) 4e-3 2.831 + ∑ s ∈ G, Vn (kn ↑i) (↑(s i)) (-4e-3) (-2.763)) + 1 / 2 * ∑ i_1, ∑ s ∈ G, E2 ↑(s i) ↑(s i_1)) + (25 / DD - U) * ∑ s ∈ G, 1)
  refine ⟨N.1,fun i d=>(T i d).1,H.1,?_⟩
  --> ⊢ (∑ i, kco ↑i * ∑ d, ∫ (x : Fin 22 → Space), (fderiv ℝ Psi x) (Pi.single i (ee d)) ^ 2) + ∫ (x : XX), (WW x - U) * Psi x ^ 2 < 0
  rw [H.2];simp only [(T _ _).2]
  --> ⊢ ∑ x, kco ↑x * ∑ x_1, ∑ s ∈ G, (ip ((D x_1) (orb ↑(s x)))) ((D x_1) (orb ↑(s x))) + (∑ i, (5 * (∑ s ∈ G, Vn (kn ↑i) (↑(s i)) 4e-3 2.831 + ∑ s ∈ G, Vn (kn ↑i) (↑(s i)) (-4e-3) (-2.763)) + 1 / 2 * ∑ i_1, ∑ s ∈ G, E2 ↑(s i) ↑(s i_1)) + (25 / DD - U) * ∑ s ∈ G, 1) < 0
  have ne:G.Nonempty:=⟨1,(GPm _).2 fun _=>rfl⟩
  have e (s) (h:s∈G) (i) := L _ _ ((GPm _).1 h i)
  --> e : ∀ s ∈ G, ∀ (i : Fin 22), kn ↑(s i) = kn ↑i ∧ kco ↑(s i) = kco ↑i
  clear H P V T N S;clear_value G
  simp only [sum_comm (s:=univ) (t:=G),mul_sum G,←sum_add_distrib (s:=G)]
  --> ⊢ ∑ x ∈ G, (∑ x_1, kco ↑x_1 * ∑ x_2, (ip ((D x_2) (orb ↑(x x_1)))) ((D x_2) (orb ↑(x x_1))) + (∑ x_1, (5 * (Vn (kn ↑x_1) (↑(x x_1)) 4e-3 2.831 + Vn (kn ↑x_1) (↑(x x_1)) (-4e-3) (-2.763)) + 1 / 2 * ∑ x_2, E2 ↑(x x_1) ↑(x x_2)) + (25 / DD - U) * 1)) < 0
  refine sum_neg (fun s S=>lt_of_eq_of_lt ?_ (sub_neg.2 h)) ne
  --> s : Equiv.Perm (Fin 22);  S : s ∈ G
  --> ⊢ ∑ x, kco ↑x * ∑ x_1, (ip ((D x_1) (orb ↑(s x)))) ((D x_1) (orb ↑(s x))) + (∑ x, (5 * (Vn (kn ↑x) (↑(s x)) 4e-3 2.831 + Vn (kn ↑x) (↑(s x)) (-4e-3) (-2.763)) + 1 / 2 * ∑ x_1, E2 ↑(s x) ↑(s x_1)) + (25 / DD - U) * 1) = EU - U
  have r (F:ℕ→ℝ) : ∑a∈range 22,F a=∑i,F (s i) := by rw [sum_range];/-> ⊢ ∑ i, F ↑i = ∑ i, F ↑(s i) -/ exact (Equiv.sum_comp s _).symm
  simp only [EU,r,E1,orbt,(e s S _).1,(e s S _).2,sum_add_distrib,←mul_sum];ring
lemma upp {f:XX→ℝ} (h:Sm f) : ∃F,Ps F∧∀ᵐx,dens f x+F x≤∑i:Fin 22,kco i*Tk f i x+WW x*f x^2 := by
  have T (i) : Ps (Tk f i) := ⟨h.t i,by unfold Tk;/-> i : Fin 22  ⊢ 0 ≤ ∫ (x : Fin 22 → Space), ∑ d, (fderiv ℝ f x) (Pi.single i (ee d)) ^ 2 -/ positivity⟩
  have H (i j) : Ps fun x=>4*Tk f i x-f x^2/‖x i-x j‖^2 := by
    by_cases n:j=i;simpa [n] using (T i).mul zero_le_four;/-> n : ¬j = i -/ simpa only [YYf] using hard h i j (by omega)
  refine ⟨_,Ps.sum univ fun i _=>((((hard h i 22 (by omega)).add (hard h i 23 (by omega))).mul (c:=5e-8) (by norm_num)).add ((Ps.sum univ fun j _=>H i j).mul (c:=5e-9) (by norm_num))).add ((T i).mul (c:=44e-8) (by norm_num)),?_⟩
  --> ⊢ ∀ᵐ (x : Fin 22 → Space), dens f x + ∑ i, (5e-8 * (4 * Tk f i x - f x ^ 2 / ‖x i - YY x 22‖ ^ 2 + (4 * Tk f i x - f x ^ 2 / ‖x i - YY x 23‖ ^ 2)) + 5e-9 * ∑ i_1, (4 * Tk f i x - f x ^ 2 / ‖x i - x i_1‖ ^ 2) + 44e-8 * Tk f i x) ≤ …
  filter_upwards [ae_all_iff.2 fun i=>ae_all_iff.2 fun j=>ae_all_iff.2 (aen i j)] with x n
  --> x : Fin 22 → Space;  n : ∀ (i : Fin 22) (i_1 : ℕ), i_1 ≠ ↑i → x i ≠ YY x i_1
  have e:particles.potential x=∑i:Fin 22,(1/2*∑j:Fin 22,chg i*chg j/‖x i-x j‖+(chg i*5/‖x i-NA‖+chg i*5/‖x i-NB‖))+25/DD := by
    have t:=tri 22 (fun i j=>chg i*chg j/‖YY x i-YY x j‖) (fun i j=>by rw [mul_comm,norm_sub_rev])
    --> t : ∑ i ∈ range 22, ∑ j ∈ range 22, chg i * chg j / ‖YY x i - YY x j‖ = 2 * ∑ i ∈ range 22, ∑ j ∈ range i, chg i * chg j / ‖YY x i - YY x j‖ + ∑ i ∈ range 22, chg i * chg i / ‖YY x i - YY x i‖
    simp only [sum_range (n:=22)] at t
    --> t : ∑ i, ∑ i_1, chg ↑i * chg ↑i_1 / ‖YY x ↑i - YY x ↑i_1‖ = 2 * ∑ i, ∑ j ∈ range ↑i, chg ↑i * chg j / ‖YY x ↑i - YY x j‖ + ∑ i, chg ↑i * chg ↑i / ‖YY x ↑i - YY x ↑i‖
    simp only [←Nat.Iio_eq_range,←Fin.map_valEmbedding_Iio,sum_map,Fin.valEmbedding_apply,YYf,sub_self,norm_zero,div_zero,sum_const_zero] at t
    --> t : ∑ x_1, ∑ x_2, chg ↑x_1 * chg ↑x_2 / ‖x x_1 - x x_2‖ = 2 * ∑ x_1, ∑ x_2 < x_1, chg ↑x_1 * chg ↑x_2 / ‖x x_1 - x x_2‖ + 0
    simp only [pote,sum_add_distrib,←mul_sum];/-> ⊢ ∑ x_1, ∑ j < x_1, chg ↑x_1 * chg ↑j / ‖x x_1 - x j‖ + (∑ x_1, chg ↑x_1 * 5 / ‖x x_1 - NA‖ + ∑ x_1, chg ↑x_1 * 5 / ‖x x_1 - NB‖) + 25 / DD = 1 / 2 * ∑ i, ∑ j, chg ↑i * chg ↑j / ‖x i - x j‖ + (∑ x_1, chg ↑x_1 * 5 / ‖x x_1 - NA‖ + ∑ x_1, chg ↑x_1 * 5 / ‖x x_1 - NB‖) + 25 / DD -/ linarith
  rw [dens,kine,e,WW,add_mul,add_mul,sum_mul,sum_mul,←add_assoc,←add_assoc,add_right_comm,add_le_add_iff_right,←sum_add_distrib,←sum_add_distrib,←sum_add_distrib]
  refine sum_le_sum fun i _=>?_
  --> i : Fin 22;  x✝ : i ∈ univ
  --> ⊢ (if ↑i < 16 then 1 / 2 else 1 / (2 * 1836.15267)) * Tk f i x + (1 / 2 * ∑ j, chg ↑i * chg ↑j / ‖x i - x j‖ + (chg ↑i * 5 / ‖x i - NA‖ + chg ↑i * 5 / ‖x i - NB‖)) * f x ^ 2 + … ≤ kco ↑i * Tk f i x + (5 * (uu (kn ↑i) (NA - x i) + uu (kn ↑i) (NB - x i)) + 1 / 2 * ∑ j, w2 i j x) * f x ^ 2
  have p (j) (k:j≠i.1):=(pW (norm_sub_pos_iff.2 (n i j k))).2.2.2.2.2
  --> p : ∀ (j : ℕ), j ≠ ↑i → 1 / ‖x i - YY x j‖ ≤ UU 0 (‖x i - YY x j‖ ^ 2) + 1e-8 * (1 / ‖x i - YY x j‖ ^ 2) ∧ -(1 / ‖x i - YY x j‖) ≤ UU 1 (‖x i - YY x j‖ ^ 2)
  have q (j) (k:j≠i.1) : chg i/‖x i-YY x j‖*f x^2≤(uu (kn i) (YY x j-x i)+1e-8*(1/‖x i-YY x j‖^2))*f x^2 := by
    gcongr;obtain ⟨a,b⟩:=p j k;rw [uu,norm_sub_rev _ (x i),kn,chg,if_pos i.2,div_eq_mul_one_div];/-> a : 1 / ‖x i - YY x j‖ ≤ UU 0 (‖x i - YY x j‖ ^ 2) + 1e-8 * (1 / ‖x i - YY x j‖ ^ 2);  b : -(1 / ‖x i - YY x j‖) ≤ UU 1 (‖x i - YY x j‖ ^ 2)  ⊢ (if ↑i < 16 then -1 else 1) * (1 / ‖x i - YY x j‖) ≤ UU (if ↑i < 16 then 1 else 0) (‖x i - YY x j‖ ^ 2) + 1e-8 * (1 / ‖x i - YY x j‖ ^ 2) -/ split_ifs <;> linarith [show 0≤1/‖x i-YY x j‖^2 by positivity]
  have r (j:Fin 22) : (chg i*chg j/‖x i-x j‖)*f x^2≤w2 i j x*f x^2+1e-8*(f x^2/‖x i-x j‖^2) := by
    by_cases k:i=j;/-> k : i = j -/ simp [k,w2]
    --> k : ¬i = j
    obtain ⟨a,b⟩:=p j (by omega);rw [YYf] at a b
    --> a : 1 / ‖x i - x j‖ ≤ UU 0 (‖x i - x j‖ ^ 2) + 1e-8 * (1 / ‖x i - x j‖ ^ 2)
    --> b : -(1 / ‖x i - x j‖) ≤ UU 1 (‖x i - x j‖ ^ 2)
    rw [←one_div_mul_eq_div _ (f x^2),←mul_assoc,←add_mul];gcongr
    --> ⊢ chg ↑i * chg ↑j / ‖x i - x j‖ ≤ w2 i j x + 1e-8 * (1 / ‖x i - x j‖ ^ 2)
    rw [w2,if_neg k,uu,div_eq_mul_one_div];/-> ⊢ chg ↑i * chg ↑j * (1 / ‖x i - x j‖) ≤ UU (if kn ↑i = kn ↑j then 0 else 1) (‖x i - x j‖ ^ 2) + 1e-8 * (1 / ‖x i - x j‖ ^ 2) -/ by_cases c:i.1<16 <;> by_cases d:j.1<16 <;> simp only [kn,chg,c,d,i.2,j.2,if_true,if_false,one_ne_zero,zero_ne_one] <;> linarith [show 0≤1/‖x i-x j‖^2 by positivity]
  have r:=sum_le_sum (s:=univ) fun j _=>r j
  --> r : ∑ i_1, chg ↑i * chg ↑i_1 / ‖x i - x i_1‖ * f x ^ 2 ≤ ∑ i_1, (w2 i i_1 x * f x ^ 2 + 1e-8 * (f x ^ 2 / ‖x i - x i_1‖ ^ 2))
  simp only [sum_add_distrib,←sum_mul,←mul_sum] at r
  --> r : (∑ i_1, chg ↑i * chg ↑i_1 / ‖x i - x i_1‖) * f x ^ 2 ≤ (∑ i_1, w2 i i_1 x) * f x ^ 2 + 1e-8 * ∑ i_1, f x ^ 2 / ‖x i - x i_1‖ ^ 2
  have a:=q 22 (by omega);have b:=q 23 (by omega)
  --> a : chg ↑i / ‖x i - YY x 22‖ * f x ^ 2 ≤ (uu (kn ↑i) (YY x 22 - x i) + 1e-8 * (1 / ‖x i - YY x 22‖ ^ 2)) * f x ^ 2
  --> b : chg ↑i / ‖x i - YY x 23‖ * f x ^ 2 ≤ (uu (kn ↑i) (YY x 23 - x i) + 1e-8 * (1 / ‖x i - YY x 23‖ ^ 2)) * f x ^ 2
  simp only [show YY x 22=NA from rfl,show YY x 23=NB from rfl,sum_sub_distrib,sum_const,card_univ,Fintype.card_fin,nsmul_eq_mul,kco] at a b ⊢
  --> a : chg ↑i / ‖x i - NA‖ * f x ^ 2 ≤ (uu (kn ↑i) (NA - x i) + 1e-8 * (1 / ‖x i - NA‖ ^ 2)) * f x ^ 2
  --> b : chg ↑i / ‖x i - NB‖ * f x ^ 2 ≤ (uu (kn ↑i) (NB - x i) + 1e-8 * (1 / ‖x i - NB‖ ^ 2)) * f x ^ 2
  --> ⊢ … + (5e-8 * (4 * Tk f i x - f x ^ 2 / ‖x i - NA‖ ^ 2 + (4 * Tk f i x - f x ^ 2 / ‖x i - NB‖ ^ 2)) + 5e-9 * (↑22 * (4 * Tk f i x) - ∑ x_1, f x ^ 2 / ‖x i - x x_1‖ ^ 2) + 44e-8 * Tk f i x) ≤ ((if ↑i < 16 then 1 / 2 else 1 / (2 * 1836.15267)) + 128e-8) * Tk f i x + …
  push_cast;/-> ⊢ … + (… + 5e-9 * (22 * (4 * Tk f i x) - ∑ x_1, f x ^ 2 / ‖x i - x x_1‖ ^ 2) + 44e-8 * Tk f i x) ≤ … -/ linear_combination 5*a+5*b+r/2
end Z
end

noncomputable section
namespace Z
open MeasureTheory Real Finset Numerics
set_option maxHeartbeats 1000000
abbrev XY := Fin 22→Space
def CI (F:ℝ→XY→ℝ) (v:ℝ) := ∃I:ℝ→ℝ,Continuous I∧I 0=v∧∀t,HI (F t) (I t)
lemma CI.add {F G u v} (a:CI F u) (b:CI G v) : CI (fun t x=>F t x+G t x) (u+v) := by
  obtain ⟨I,a,rfl,c⟩:=a;obtain ⟨J,b,rfl,d⟩:=b;/-> I : ℝ → ℝ;  a : Continuous I;  c : ∀ (t : ℝ), HI (F t) (I t);  J : ℝ → ℝ;  b : Continuous J;  d : ∀ (t : ℝ), HI (G t) (J t)  ⊢ CI (fun t x => F t x + G t x) (I 0 + J 0) -/ exact ⟨_,a.add b,rfl,fun t=>(c t).add (d t)⟩
lemma CI.mul {F u} (a:CI F u) {m:ℝ→ℝ} (b:Continuous m) : CI (fun t x=>m t*F t x) (m 0*u) := by
  obtain ⟨I,a,rfl,c⟩:=a;/-> I : ℝ → ℝ;  a : Continuous I;  c : ∀ (t : ℝ), HI (F t) (I t)  ⊢ CI (fun t x => m t * F t x) (m 0 * I 0) -/ exact ⟨_,b.mul a,rfl,fun t=>(c t).mul _⟩
lemma CI.sum {ι} [Fintype ι] {F:ι→ℝ→XY→ℝ} {u:ι→ℝ} (a:∀i,CI (F i) (u i)) : CI (fun t x=>∑i,F i t x) (∑i,u i) := by
  choose I a b c using a;/-> I : ι → ℝ → ℝ;  a : ∀ (i : ι), Continuous (I i);  b : ∀ (i : ι), I i 0 = u i;  c : ∀ (i : ι) (t : ℝ), HI (F i t) (I i t) -/ exact ⟨fun t=>∑i,I i t,by fun_prop,by simp [b],fun t=>.sum _ fun i _=>c i t⟩
lemma CI0 {b c g:XY→ℝ} (s:Continuous b) (k:HasCompactSupport b) (C:Continuous c) (G:Integrable g) : CI (fun t x=>b (t•x)*c (t•x)*g x) (b 0*c 0*∫x,g x) := by
  have B:Bc fun x=>b x*c x:=⟨s.mul C,(s.mul C).bounded_above_of_compact_support k.mul_right⟩
  have I (t:ℝ):=(B.cp fun x:XY=>t•x).i G
  --> I : ∀ (t : ℝ), Integrable (fun x => b (t • x) * c (t • x) * g x) volume
  obtain ⟨m,M⟩:=B.2
  --> m : ℝ;  M : ∀ (x : XY), ‖(fun x => b x * c x) x‖ ≤ m
  exact ⟨_,continuous_of_dominated (fun t=>(I t).1) (fun t=>.of_forall fun x=>by rw [norm_mul];gcongr;apply M) (G.norm.const_mul m) (.of_forall fun x=>by fun_prop),by simp [integral_const_mul],fun t=>⟨I t,rfl⟩⟩
lemma cut {f W:XY→ℝ} {k:Fin 22→ℝ} (s:ContDiff ℝ (⊤:ℕ∞) f) (N:Integrable fun x=>f x^2) (T:∀i d,Integrable fun x=>fderiv ℝ f x (Pi.single i (ee d))^2) (V:Integrable fun x=>W x*f x^2) (h:(∑i,k i*∑d,∫x,fderiv ℝ f x (Pi.single i (ee d))^2)+∫x,W x*f x^2<0) : ∃g:XY→ℝ,Sm g∧(∀(s:Equiv.Perm (Fin 22)) x,f (x∘s)= -f x→ g (x∘s)= -g x)∧∫x,∑i,k i*Tk g i x+W x*g x^2<0 := by
  let c:ContDiffBump (0:Space):=default
  obtain ⟨b,B,o,y⟩:∃b:XY→ℝ,Sm b∧b 0=1∧∀(s:Equiv.Perm (Fin 22)) x,b (x∘s)=b x := by
    refine ⟨fun x=>∏i,c (x i),⟨contDiff_prod fun i _=>c.contDiff.comp (contDiff_apply ..),.intro (isCompact_univ_pi fun _=>c.hasCompactSupport) fun x n=>?_⟩,prod_eq_one fun _ _=>c.one_of_mem_closedBall (by simp [c.rIn_pos.le]),fun s x=>Equiv.prod_comp s fun i=>c (x i)⟩
    --> x : XY;  n : x ∉ Set.univ.pi fun x => tsupport ↑c  ⊢ ∏ i, ↑c (x i) = 0
    by_contra z;/-> z : ¬∏ i, ↑c (x i) = 0  ⊢ False -/ exact n fun i _=>subset_tsupport _ (prod_ne_zero_iff.1 z i (mem_univ i))
  let g (t:ℝ) (x):=b (t•x)*f x
  have K (i d) : CI (fun t x=>fderiv ℝ (g t) x (Pi.single i (ee d))^2) (∫x,fderiv ℝ f x (Pi.single i (ee d))^2) := by
    have T:=T i d;generalize (Pi.single i (ee d):XY)=v at T ⊢
    --> v : Fin 22 → Space;  T : Integrable (fun x => (fderiv ℝ f x) v ^ 2) volume
    --> ⊢ CI (fun t x => (fderiv ℝ (g t) x) v ^ 2) (∫ (x : XY), (fderiv ℝ f x) v ^ 2)
    have e:Continuous fun x=>fderiv ℝ b x v:=B.e.clm_apply continuous_const
    have I:=((memLp_two_iff_integrable_sq s.continuous.aestronglyMeasurable).2 N).integrable_mul ((memLp_two_iff_integrable_sq (measurable_fderiv_apply_const ℝ f v).aestronglyMeasurable).2 T)
    --> I : Integrable (f * fun x => (fderiv ℝ f x) v) volume
    convert ((CI0 B.c B.k B.c T).add ((CI0 B.c B.k e I).mul (m:=(2*·)) (by fun_prop))).add ((CI0 e (B.k.fderiv_apply ℝ v) e N).mul (continuous_pow 2)) using 1;swap;/-> ⊢ ∫ (x : XY), (fderiv ℝ f x) v ^ 2 = (b 0 * b 0 * ∫ (x : XY), (fderiv ℝ f x) v ^ 2) + 2 * 0 * (b 0 * (fderiv ℝ b 0) v * ∫ (x : XY), (f * fun x => (fderiv ℝ f x) v) x) + 0 ^ 2 * ((fderiv ℝ b 0) v * (fderiv ℝ b 0) v * ∫ (x : XY), f x ^ 2) -/ simp [o]
    --> ⊢ … = fun t x => b (t • x) * b (t • x) * (fderiv ℝ f x) v ^ 2 + 2 * t * (b (t • x) * (fderiv ℝ b (t • x)) v * (f * fun x => (fderiv ℝ f x) v) x) + t ^ 2 * ((fderiv ℝ b (t • x)) v * (fderiv ℝ b (t • x)) v * f x ^ 2)
    ext t x
    --> t : ℝ;  x : XY  ⊢ (fderiv ℝ (g t) x) v ^ 2 = …
    have:HasFDerivAt (g t) _ x:=((B.f _).hasFDerivAt.comp x ((hasFDerivAt_id x).const_smul t)).mul (s.differentiable (by simp) x).hasFDerivAt
    --> this : HasFDerivAt (g t) ((b ∘ (t • id)) x • fderiv ℝ f x + f x • fderiv ℝ b ((t • id) x) ∘SL (t • ContinuousLinearMap.id ℝ XY)) x
    rw [this.fderiv];simp;/-> ⊢ (b (t • x) * (fderiv ℝ f x) v + f x * (t * (fderiv ℝ b (t • x)) v)) ^ 2 = … + 2 * t * (b (t • x) * (fderiv ℝ b (t • x)) v * (f x * (fderiv ℝ f x) v)) + … -/ ring
  obtain ⟨I,C,z,H⟩:=(CI.sum fun i=>(CI.sum (K i)).mul (continuous_const (y:=k i))).add (CI0 B.c B.k B.c V)
  --> I : ℝ → ℝ;  C : Continuous I
  --> z : I 0 = (∑ i, k i * ∑ i_1, ∫ (x : XY), (fderiv ℝ f x) (Pi.single i (ee i_1)) ^ 2) + b 0 * b 0 * ∫ (x : XY), W x * f x ^ 2
  --> H : ∀ (t : ℝ), HI ((fun t x => ∑ i, k i * ∑ i_1, (fderiv ℝ (g t) x) (Pi.single i (ee i_1)) ^ 2 + b (t • x) * b (t • x) * (W x * f x ^ 2)) t) (I t)
  simp only [o,one_mul] at z
  --> z : I 0 = (∑ i, k i * ∑ i_1, ∫ (x : XY), (fderiv ℝ f x) (Pi.single i (ee i_1)) ^ 2) + ∫ (x : XY), W x * f x ^ 2
  obtain ⟨t,p,l⟩:=((C.tendsto 0).eventually_lt_const (z.trans_lt h)).exists_gt
  --> t : ℝ;  p : 0 < t;  l : I t < 0
  refine ⟨g t,⟨(B.d.comp (by fun_prop)).mul s,(B.k.comp_smul p.ne').mul_right⟩,fun s x e=>?_,((H t).eq (fun x=>by simp only [Tk];congr 1;simp only [g];ring) rfl).2.trans_lt l⟩
  --> s : Equiv.Perm (Fin 22);  x : Fin 22 → Space;  e : f (x ∘ ⇑s) = -f x  ⊢ g t (x ∘ ⇑s) = -g t x
  simp only [g,e,mul_neg];rw [←y s (t•x)];/-> ⊢ -(b (t • x ∘ ⇑s) * f x) = -(b ((t • x) ∘ ⇑s) * f x) -/ rfl
end Z
end

noncomputable section
namespace Z
open MeasureTheory Real Finset Numerics
set_option maxHeartbeats 1000000
variable [HF]
lemma upper {U} (h:EU<U) : ∃f,particles.IsState f∧particles.energy f<U := by
  obtain ⟨a,b,c,d⟩:=trial h
  --> a : Integrable (fun x => Psi x ^ 2) volume
  --> b : ∀ (i : Fin 22) (d : Fin 3), Integrable (fun x => (fderiv ℝ Psi x) (Pi.single i (ee d)) ^ 2) volume
  --> c : Integrable (fun x => (WW x - U) * Psi x ^ 2) volume
  --> d : (∑ i, kco ↑i * ∑ d, ∫ (x : Fin 22 → Space), (fderiv ℝ Psi x) (Pi.single i (ee d)) ^ 2) + ∫ (x : XX), (WW x - U) * Psi x ^ 2 < 0
  obtain ⟨g,G,A,l⟩:=cut (f:=Psi) (Sld _ _) a b c d
  --> g : XY → ℝ;  G : Sm g
  --> A : ∀ (s : Equiv.Perm (Fin 22)) (x : Fin 22 → Space), Psi (x ∘ ⇑s) = -Psi x → g (x ∘ ⇑s) = -g x
  --> l : ∫ (x : Fin 22 → Space), ∑ i, kco ↑i * Tk g i x + (WW x - U) * g x ^ 2 < 0
  have p:0<∫x,g x^2 := by
    obtain ⟨y,z⟩:∃y,g y≠0 := by contrapose! l;/-> l : ∀ (y : XY), g y = 0  ⊢ 0 ≤ ∫ (x : Fin 22 → Space), ∑ i, kco ↑i * Tk g i x + (WW x - U) * g x ^ 2 -/ simp [funext l,Tk]
    simp only [sq];/-> ⊢ 0 < ∫ (x : XY), g x * g x -/ exact (G.c.mul G.c).integral_pos_of_hasCompactSupport_nonneg_nonzero G.k.mul_right (fun _=>mul_self_nonneg _) (mul_ne_zero z z)
  obtain ⟨c,e⟩:∃c:ℝ,c^2=(∫x,g x^2)⁻¹:=⟨_,sq_sqrt (by positivity)⟩
  let f (x):=c*g x
  have s:Sm f:=⟨contDiff_const.mul G.d,G.k.mul_left⟩
  have n:∫x,f x^2=1 := by simp [f,mul_pow,integral_const_mul,e,p.ne']
  have A:particles.Allowed f:=(allowed f).2 fun i j n e x=>by simp only [f,A _ x (Sla (fun i:Fin 22=>lab i) _ n e x),mul_neg]
  refine ⟨f,⟨s.d,s.k,A,n⟩,?_⟩
  --> ⊢ particles.energy f < U
  have t (i x) : Tk f i x=c^2*Tk g i x := by simp [Tk,f,fderiv_const_mul (G.f x),mul_pow,mul_sum]
  have l:∫x,∑i:Fin 22,kco i*Tk f i x+(WW x-U)*f x^2<0 := by
    refine lt_of_eq_of_lt ?_ (mul_neg_of_pos_of_neg (inv_pos.2 p) l)
    --> ⊢ … = (∫ (x : XY), g x ^ 2)⁻¹ * ∫ (x : Fin 22 → Space), ∑ i, kco ↑i * Tk g i x + (WW x - U) * g x ^ 2
    rw [←e,←integral_const_mul];congr 1;ext x;simp only [t,mul_left_comm _ (c^2),←mul_sum];simp only [f];/-> x : Fin 22 → Space  ⊢ c ^ 2 * ∑ i, kco ↑i * Tk g i x + (WW x - U) * (c * g x) ^ 2 = c ^ 2 * (∑ i, kco ↑i * Tk g i x + (WW x - U) * g x ^ 2) -/ ring
  clear_value f
  obtain ⟨F,P,u⟩:=upp s;obtain ⟨F',P',v⟩:=lowp s A
  --> F : (Fin 22 → Space) → ℝ;  P : Ps F
  --> u : ∀ᵐ (x : Fin 22 → Space), dens f x + F x ≤ ∑ i, kco ↑i * Tk f i x + WW x * f x ^ 2;  F' : XX → ℝ
  --> P' : Ps F';  v : ∀ᵐ (x : XX), F' x + (CC + Es - 16 * jb 6) * f x ^ 2 ≤ dens f x
  have N:HI (fun x=>f x^2) 1:=⟨s.i,n⟩
  have I:Integrable fun x=>∑i:Fin 22,kco i*Tk f i x+(WW x-U)*f x^2 := by unfold Tk;/-> ⊢ Integrable (fun x => ∑ i, kco ↑i * ∑ d, (fderiv ℝ f x) (Pi.single i (ee d)) ^ 2 + (WW x - U) * f x ^ 2) volume -/ exact s.i
  have H:=(HI.add ⟨I,rfl⟩ (N.mul U)).add (HI.mul ⟨P.1,rfl⟩ (-1))
  --> H : HI (fun x => ∑ i, kco ↑i * Tk f i x + (WW x - U) * f x ^ 2 + U * f x ^ 2 + -1 * F x) ((∫ (x : Fin 22 → Space), ∑ i, kco ↑i * Tk f i x + (WW x - U) * f x ^ 2) + U * 1 + -1 * ∫ (x : Fin 22 → Space), F x)
  have w:dens f≤ᵐ[volume] fun x=>∑i:Fin 22,kco i*Tk f i x+(WW x-U)*f x^2+U*f x^2+ -1*F x:=u.mono fun x h=>by linarith
  have J:=integrable_of_le_of_le (f:=dens f) (Measurable.aestronglyMeasurable (by have:=s.c;have:=s.e;unfold dens;simp only [kine,pote,Tk];fun_prop)) v w (P'.1.add (N.mul _).1) H.1
  --> J : Integrable (dens f) volume
  change ∫x,dens f x<U
  linarith [integral_mono_ae J H.1 w,H.2,P.2]
lemma final {L U} (a:L≤0) (b:L≤CC+Es-16*jb 6) (h:EU<U) : Claim L∧¬Claim U := by
  obtain ⟨f,s,l⟩:=upper h
  --> f : (Fin 22 → Space) → ℝ;  s : particles.IsState f;  l : particles.energy f < U
  have k:∀e∈particles.energy '' {f|particles.IsState f},L≤e := by rintro _ ⟨f,s,rfl⟩;/-> s✝ : particles.IsState f✝;  l : particles.energy f✝ < U;  s : f ∈ {f | particles.IsState f}  ⊢ L ≤ particles.energy f -/ exact (le_min a b).trans (lower s)
  exact ⟨le_csInf ⟨_,f,s,rfl⟩ k,((csInf_le ⟨L,k⟩ ⟨f,s,rfl⟩).trans_lt l).not_ge⟩
end Z
end

theorem main : Facts → Claim (-91.03) ∧ ¬Claim (-52.37416) :=
  fun h => haveI : Z.HF := ⟨h⟩; Z.final (by norm_num) Z.fLow.2 Z.fUp.2.2
```
